# One negative kaon, one antiproton and three deuterons: contact: bounds proved in Lean

## Problem

I want rigorous lower and upper bounds on the contact density, the mean of δ³(r) in bohr⁻³, where r is the separation of the antiproton and any one deuteron, in the ground state of one negative kaon, one antiproton and three deuterons. The Hamiltonian is the nonrelativistic Coulomb one for point charges, with no other interaction. All the particles move, and the Lean file below gives their masses in electron masses. Each deuteron is a boson of spin 1. Any total spin is allowed: the file shares identical particles evenly among their spin projections, which loses no energy level.

## Result

The exact value is between 0 and 1039056631.

## The claim in Lean 4

```lean
import Mathlib

open MeasureTheory

abbrev Space := EuclideanSpace ℝ (Fin 3)

/-- `N` quantum particles: their masses, their potential energy, and a condition on their wave function. -/
structure Particles (N : ℕ) where
  mass : Fin N → ℝ
  potential : (Fin N → Space) → ℝ
  Allowed : ((Fin N → Space) → ℝ) → Prop

def Particles.IsState {N : ℕ} (S : Particles N) (ψ : (Fin N → Space) → ℝ) : Prop :=
  ContDiff ℝ (⊤ : ℕ∞) ψ ∧ HasCompactSupport ψ ∧ S.Allowed ψ ∧ ∫ x, ψ x ^ 2 = 1

noncomputable def kinetic {N : ℕ} (mass : Fin N → ℝ) (ψ : (Fin N → Space) → ℝ)
    (x : Fin N → Space) : ℝ :=
  ∑ i, ∑ k, fderiv ℝ ψ x (Pi.single i (EuclideanSpace.single k 1)) ^ 2 / (2 * mass i)

noncomputable def Particles.energy {N : ℕ} (S : Particles N) (ψ : (Fin N → Space) → ℝ) : ℝ :=
  ∫ x, (kinetic S.mass ψ x + S.potential x * ψ x ^ 2)

noncomputable def Particles.groundEnergy {N : ℕ} (S : Particles N) : ℝ :=
  sInf (S.energy '' {ψ | S.IsState ψ})

/-- The Pauli principle for electrons, of which the first `up` have spin up and the rest spin down. -/
def Pauli {N : ℕ} (up : ℕ) (ψ : (Fin N → Space) → ℝ) : Prop :=
  ∀ i j : Fin N, i ≠ j → (i.val < up ↔ j.val < up) → ∀ x, ψ (x ∘ Equiv.swap i j) = -ψ x

/-- The Coulomb energy of electrons at `x`, among nuclei given as (charge, position). -/
noncomputable def coulomb {N : ℕ} (nuclei : List (ℝ × Space)) (x : Fin N → Space) : ℝ :=
  ∑ i, ((∑ j ∈ Finset.Iio i, 1 / ‖x i - x j‖) - (nuclei.map fun n => n.1 / ‖x i - n.2‖).sum)

/-- The Coulomb repulsion of the nuclei, with each pair counted once. -/
noncomputable def nuclearRepulsion : List (ℝ × Space) → ℝ
  | [] => 0
  | n :: rest => (rest.map fun m => n.1 * m.1 / ‖n.2 - m.2‖).sum + nuclearRepulsion rest

/-- `N` electrons, `up` of them with spin up, among fixed nuclei. -/
noncomputable def molecule (N up : ℕ) (nuclei : List (ℝ × Space)) : Particles N where
  mass _ := 1
  potential x := coulomb nuclei x + nuclearRepulsion nuclei
  Allowed := Pauli up

/-- The same particles, with a further condition on their wave function. -/
def Particles.restrict {N : ℕ} (S : Particles N) (P : ((Fin N → Space) → ℝ) → Prop) : Particles N :=
  { S with Allowed := fun ψ => S.Allowed ψ ∧ P ψ }

/-- The same particles, with `V` added to their potential energy. -/
def Particles.perturb {N : ℕ} (S : Particles N) (V : (Fin N → Space) → ℝ) : Particles N :=
  { S with potential := fun x => S.potential x + V x }

/-- The energy levels, by the min-max principle. They are counted from 0, with multiplicity. -/
noncomputable def Particles.level {N : ℕ} (S : Particles N) (k : ℕ) : ℝ :=
  sInf {E | ∃ ψ : Fin (k + 1) → (Fin N → Space) → ℝ, ∀ c : Fin (k + 1) → ℝ, ∑ a, c a ^ 2 = 1 →
    S.IsState (∑ a, c a • ψ a) ∧ S.energy (∑ a, c a • ψ a) ≤ E}

noncomputable def mean {N : ℕ} (f ψ : (Fin N → Space) → ℝ) : ℝ :=
  ∫ x, f x * ψ x ^ 2

/-- The value of `A` in the ground state, or its least value if there are several: the lower limit of
`A ψ` as the energy of `ψ` tends to the lowest. -/
noncomputable def Particles.groundValue {N : ℕ} (S : Particles N) (A : ((Fin N → Space) → ℝ) → ℝ) : ℝ :=
  sSup {a | ∃ ε > 0, ∀ ψ, S.IsState ψ → S.energy ψ ≤ S.groundEnergy + ε → a ≤ A ψ}

/-- Moving point charges, among any fixed nuclei. Particles with the same label are identical and have
the same spin projection. They are bosons if that label is in `bosons`, and otherwise fermions. -/
noncomputable def moving (N : ℕ) (mass charge : Fin N → ℝ) (label : Fin N → ℕ) (bosons : List ℕ)
    (fixed : List (ℝ × Space)) : Particles N where
  mass := mass
  potential x := (∑ i, ((∑ j ∈ Finset.Iio i, charge i * charge j / ‖x i - x j‖) +
    (fixed.map fun n => charge i * n.1 / ‖x i - n.2‖).sum)) + nuclearRepulsion fixed
  Allowed ψ := ∀ i j, i ≠ j → label i = label j →
    ∀ x, ψ (x ∘ Equiv.swap i j) = if label i ∈ bosons then ψ x else -ψ x

/-- The mean of δ³(xᵢ - xⱼ) in the ground state, as the limit of ever narrower normalised Gaussians. -/
noncomputable def Particles.pairContact {N : ℕ} (S : Particles N) (i j : Fin N) : ℝ :=
  Filter.limsup (fun a : ℝ => S.groundValue (mean fun x =>
    Real.sqrt (a / Real.pi) ^ 3 * Real.exp (-a * ‖x i - x j‖ ^ 2))) Filter.atTop

noncomputable def particles : Particles 5 :=
  moving 5
    (mass := ![966.1, 1836.15267, 3670.48297, 3670.48297, 3670.48297])
    (charge := ![-1, -1, 1, 1, 1])
    (label := ![0, 1, 2, 3, 4])
    (bosons := []) (fixed := [])

noncomputable def quantity : ℝ :=
  particles.pairContact 1 4

def Claim (bound : ℝ) : Prop :=
  bound ≤ quantity
```

## Numerical facts

These assertions were checked in ball arithmetic. The proof assumes them, as the proposition `Facts` about exact real numbers, with their definitions in the namespace `Numerics`. A body of `...` stands for an array in the certificate.

```python
# Left out here: 73 repetitive lines, which define qm_avg_inv, qm_avg_inv_sq, qm_avg_sq_div, qm_avg_inv_inv, qm_eliminate, qm_cell, qm_below_gaussian, qm_below_shell, qm_below_soft, qm_below_power, qm_below_poles, qm_gauss_derivative and more.

def co(p: Nat, a: Nat, i: Nat, j: Nat) -> Real: ...
def pk(p: Nat) -> Real: ...
def ps(p: Nat) -> Real: ...
def epsH() -> Real: ...
def gam(n: Nat) -> Real: ...
def ww(n: Nat, m: Nat) -> Real: ...
def wbd(n: Nat, a: Nat, b: Nat) -> Real: ...
def kH(n: Nat) -> Real: ...
def sd(n: Nat) -> Real: ...
def HH(n: Nat) -> Real: ...
def CC() -> Real: ...
def fco(i: Nat) -> Real: ...
def bco(i: Nat) -> Real: ...
def EU() -> Real: ...
def NP() -> Nat: ...
def hm(i: Nat) -> Nat: ...
kap = 1/(2*1836.15267)+1/(2*3670.48297)
kdd = 1/(2*3670.48297)+1/(4*5506.63564)
sig = (1836.15267-3670.48297)/5506.63564
RR = 4.2*kap
def smm(a: Real, b: Real, k: Nat, i: Nat) -> Real:
    return ((b-a)/2)**i*((a+b)/2)**(k-i)*choose(k,i)
@table(193)
def tg(a: Nat) -> Real:
    return (real(a)/192)**2
@table(65)
def yg(a: Nat) -> Real:
    return real(a)/32-1
def rg(a: Nat) -> Real:
    return real(a)/330
def qa(p: Nat) -> Real:
    return -1 if p<330 else 1 if p<660 else -1
def qb(p: Nat) -> Real:
    return 1 if p<330 else -1
def fl(p: Nat) -> Real:
    return 1 if p<660 else 0
def wb(p: Nat, a: Nat, b: Nat) -> Real:
    return wbd(p,a,b) if p<330 else 0
@table(192,37,37)
def mtg(a: Nat, k: Nat, i: Nat) -> Real:
    return smm(tg(a),tg(a+1),k,i)
@table(64,13,13)
def myg(a: Nat, k: Nat, i: Nat) -> Real:
    return smm(yg(a),yg(a+1),k,i)
@table(330,37,37)
def mrg(a: Nat, k: Nat, i: Nat) -> Real:
    return smm(rg(a),rg(a+1),k,i)
def cU(p: Nat, i: Nat, j: Nat) -> Real:
    return co(p,0,i,j) if i<=16 and j<=4 else 0
def cV(p: Nat, i: Nat, j: Nat) -> Real:
    return co(p,1,i,j) if i<=16 and j<=4 else 0
def cZ(p: Nat, i: Nat, j: Nat) -> Real:
    return co(p,2,i,j) if i<=16 and j<=4 else 0
def cF(p: Nat, i: Nat, j: Nat) -> Real:
    return fco(i) if i<=6 and j<=0 else 0
def cB(p: Nat, i: Nat, j: Nat) -> Real:
    return bco(i) if i<=11 and j<=0 else 0
def cUt(p: Nat, i: Nat, j: Nat) -> Real:
    return real(i+1)*cU(p,i+1,j)
def cVy(p: Nat, i: Nat, j: Nat) -> Real:
    return real(j+1)*cV(p,i,j+1)
def cZt(p: Nat, i: Nat, j: Nat) -> Real:
    return real(i+1)*cZ(p,i+1,j)
def cZy(p: Nat, i: Nat, j: Nat) -> Real:
    return real(j+1)*cZ(p,i,j+1)
def cFt(p: Nat, i: Nat, j: Nat) -> Real:
    return real(i+1)*cF(p,i+1,j)
def cFtt(p: Nat, i: Nat, j: Nat) -> Real:
    return real(i+1)*cFt(p,i+1,j)
def cBt(p: Nat, i: Nat, j: Nat) -> Real:
    return real(i+1)*cB(p,i+1,j)
def vn1(p: Nat) -> Real:
    return 1
def n1(p: Nat, i: Nat, j: Nat) -> Real:
    return (vn1(p) if i==0 else 0) if j==0 else 0
def vn2(p: Nat) -> Real:
    return 1
def n2(p: Nat, i: Nat, j: Nat) -> Real:
    return (vn2(p) if i==2 else 0) if j==0 else 0
def vn3(p: Nat) -> Real:
    return 1
def n3(p: Nat, i: Nat, j: Nat) -> Real:
    return (vn3(p) if i==0 else 0) if j==2 else 0
@table(NP(),37,13)
def n4(p: Nat, i: Nat, j: Nat) -> Real:
    return sum(n2(p,k,l)*n3(p,i-k,j-l) for k in range(i+1) for l in range(j+1))
@table(NP(),37,13)
def n5(p: Nat, i: Nat, j: Nat) -> Real:
    return n1(p,i,j)-n4(p,i,j)
def PD(p: Nat, i: Nat, j: Nat) -> Real:
    return n5(p,i,j)
@table(1,192,37,13)
def tsPD(p: Nat, a: Nat, i: Nat, j: Nat) -> Real:
    return sum(PD(p,k,j)*mtg(a,k,i) for k in range(37))
@table(1,192)
def tlPD(p: Nat, a: Nat) -> Real:
    return sum(abs(tsPD(p,a,3+i,j)) for i in range(34) for j in range(13))
@table(1,192,64,3,13)
def shPD(p: Nat, a: Nat, b: Nat, i: Nat, j: Nat) -> Real:
    return sum(tsPD(p,a,i,k)*myg(b,k,j) for k in range(13))
# Left out here: 67 repetitive lines, which define vn6, n6, vn7, n7, n8, n9, vn10, n10, vn11, n11, n12, vn13 and more.

@table(NP(),37,13)
def n26(p: Nat, i: Nat, j: Nat) -> Real:
    return sum(n25(p,k,l)*cVy(p,i-k,j-l) for k in range(i+1) for l in range(j+1))
@table(NP(),37,13)
def n27(p: Nat, i: Nat, j: Nat) -> Real:
    return n22(p,i,j)+n26(p,i,j)
def vn28(p: Nat) -> Real:
    return 4 / pk(p)
def n28(p: Nat, i: Nat, j: Nat) -> Real:
    return (vn28(p) if i==0 else 0) if j==0 else 0
@table(NP(),37,13)
def n29(p: Nat, i: Nat, j: Nat) -> Real:
    return sum(n14(p,k,l)*cU(p,i-k,j-l) for k in range(i+1) for l in range(j+1))
@table(NP(),37,13)
def n30(p: Nat, i: Nat, j: Nat) -> Real:
    return sum(n29(p,k,l)*cU(p,i-k,j-l) for k in range(i+1) for l in range(j+1))
@table(NP(),37,13)
def n31(p: Nat, i: Nat, j: Nat) -> Real:
    return sum(n11(p,k,l)*n24(p,i-k,j-l) for k in range(i+1) for l in range(j+1))
@table(NP(),37,13)
def n32(p: Nat, i: Nat, j: Nat) -> Real:
    return sum(n31(p,k,l)*cV(p,i-k,j-l) for k in range(i+1) for l in range(j+1))
@table(NP(),37,13)
def n33(p: Nat, i: Nat, j: Nat) -> Real:
    return sum(n32(p,k,l)*cV(p,i-k,j-l) for k in range(i+1) for l in range(j+1))
@table(NP(),37,13)
def n34(p: Nat, i: Nat, j: Nat) -> Real:
    return n30(p,i,j)+n33(p,i,j)
@table(NP(),37,13)
def n35(p: Nat, i: Nat, j: Nat) -> Real:
    return sum(n28(p,k,l)*n34(p,i-k,j-l) for k in range(i+1) for l in range(j+1))
@table(NP(),37,13)
def n36(p: Nat, i: Nat, j: Nat) -> Real:
    return n27(p,i,j)-n35(p,i,j)
def vn37(p: Nat) -> Real:
    return fl(p)
def n37(p: Nat, i: Nat, j: Nat) -> Real:
    return (vn37(p) if i==0 else 0) if j==0 else 0
@table(NP(),37,13)
def n38(p: Nat, i: Nat, j: Nat) -> Real:
    return sum(n11(p,k,l)*n23(p,i-k,j-l) for k in range(i+1) for l in range(j+1))
@table(NP(),37,13)
def n39(p: Nat, i: Nat, j: Nat) -> Real:
    return n13(p,i,j)-n38(p,i,j)
@table(NP(),37,13)
def n40(p: Nat, i: Nat, j: Nat) -> Real:
    return sum(n39(p,k,l)*cZ(p,i-k,j-l) for k in range(i+1) for l in range(j+1))
def vn41(p: Nat) -> Real:
    return sig
def n41(p: Nat, i: Nat, j: Nat) -> Real:
    return (vn41(p) if i==0 else 0) if j==0 else 0
@table(NP(),37,13)
def n42(p: Nat, i: Nat, j: Nat) -> Real:
    return sum(n41(p,k,l)*n7(p,i-k,j-l) for k in range(i+1) for l in range(j+1))
@table(NP(),37,13)
def n43(p: Nat, i: Nat, j: Nat) -> Real:
    return n42(p,i,j)+n19(p,i,j)
def vn44(p: Nat) -> Real:
    return 1 / (4 * ps(p))
def n44(p: Nat, i: Nat, j: Nat) -> Real:
    return (vn44(p) if i==0 else 0) if j==0 else 0
@table(NP(),37,13)
def n45(p: Nat, i: Nat, j: Nat) -> Real:
    return sum(n14(p,k,l)*n24(p,i-k,j-l) for k in range(i+1) for l in range(j+1))
@table(NP(),37,13)
def n46(p: Nat, i: Nat, j: Nat) -> Real:
    return sum(n44(p,k,l)*n45(p,i-k,j-l) for k in range(i+1) for l in range(j+1))
@table(NP(),37,13)
def n47(p: Nat, i: Nat, j: Nat) -> Real:
    return sum(n46(p,k,l)*cZ(p,i-k,j-l) for k in range(i+1) for l in range(j+1))
@table(NP(),37,13)
def n48(p: Nat, i: Nat, j: Nat) -> Real:
    return n43(p,i,j)-n47(p,i,j)
@table(NP(),37,13)
def n49(p: Nat, i: Nat, j: Nat) -> Real:
    return sum(n40(p,k,l)*n48(p,i-k,j-l) for k in range(i+1) for l in range(j+1))
def vn50(p: Nat) -> Real:
    return 0.5
def n50(p: Nat, i: Nat, j: Nat) -> Real:
    return (vn50(p) if i==0 else 0) if j==0 else 0
@table(NP(),37,13)
def n51(p: Nat, i: Nat, j: Nat) -> Real:
    return sum(n50(p,k,l)*n45(p,i-k,j-l) for k in range(i+1) for l in range(j+1))
@table(NP(),37,13)
def n52(p: Nat, i: Nat, j: Nat) -> Real:
    return sum(n7(p,k,l)*cZt(p,i-k,j-l) for k in range(i+1) for l in range(j+1))
@table(NP(),37,13)
def n53(p: Nat, i: Nat, j: Nat) -> Real:
    return cZ(p,i,j)+n52(p,i,j)
@table(NP(),37,13)
def n54(p: Nat, i: Nat, j: Nat) -> Real:
    return sum(n53(p,k,l)*n7(p,i-k,j-l) for k in range(i+1) for l in range(j+1))
def vn55(p: Nat) -> Real:
    return 1
def n55(p: Nat, i: Nat, j: Nat) -> Real:
    return (vn55(p) if i==1 else 0) if j==1 else 0
@table(NP(),37,13)
def n56(p: Nat, i: Nat, j: Nat) -> Real:
    return n41(p,i,j)+n55(p,i,j)
@table(NP(),37,13)
def n57(p: Nat, i: Nat, j: Nat) -> Real:
    return sum(n54(p,k,l)*n56(p,i-k,j-l) for k in range(i+1) for l in range(j+1))
@table(NP(),37,13)
def n58(p: Nat, i: Nat, j: Nat) -> Real:
    return sum(n41(p,k,l)*n55(p,i-k,j-l) for k in range(i+1) for l in range(j+1))
@table(NP(),37,13)
def n59(p: Nat, i: Nat, j: Nat) -> Real:
    return n13(p,i,j)+n58(p,i,j)
@table(NP(),37,13)
def n60(p: Nat, i: Nat, j: Nat) -> Real:
    return sum(cZy(p,k,l)*n59(p,i-k,j-l) for k in range(i+1) for l in range(j+1))
@table(NP(),37,13)
def n61(p: Nat, i: Nat, j: Nat) -> Real:
    return n57(p,i,j)+n60(p,i,j)
@table(NP(),37,13)
def n62(p: Nat, i: Nat, j: Nat) -> Real:
    return sum(n51(p,k,l)*n61(p,i-k,j-l) for k in range(i+1) for l in range(j+1))
@table(NP(),37,13)
def n63(p: Nat, i: Nat, j: Nat) -> Real:
    return n49(p,i,j)-n62(p,i,j)
@table(NP(),37,13)
def n64(p: Nat, i: Nat, j: Nat) -> Real:
    return sum(n37(p,k,l)*n63(p,i-k,j-l) for k in range(i+1) for l in range(j+1))
@table(NP(),37,13)
def n65(p: Nat, i: Nat, j: Nat) -> Real:
    return n36(p,i,j)+n64(p,i,j)
def vn66(p: Nat) -> Real:
    return 2
def n66(p: Nat, i: Nat, j: Nat) -> Real:
    return (vn66(p) if i==0 else 0) if j==0 else 0
@table(NP(),37,13)
def n67(p: Nat, i: Nat, j: Nat) -> Real:
    return sum(n66(p,k,l)*n7(p,i-k,j-l) for k in range(i+1) for l in range(j+1))
def vn68(p: Nat) -> Real:
    return qa(p)
def n68(p: Nat, i: Nat, j: Nat) -> Real:
    return (vn68(p) if i==0 else 0) if j==0 else 0
@table(NP(),37,13)
def n69(p: Nat, i: Nat, j: Nat) -> Real:
    return n13(p,i,j)-n55(p,i,j)
@table(NP(),37,13)
def n70(p: Nat, i: Nat, j: Nat) -> Real:
    return sum(n68(p,k,l)*n69(p,i-k,j-l) for k in range(i+1) for l in range(j+1))
def vn71(p: Nat) -> Real:
    return qb(p)
def n71(p: Nat, i: Nat, j: Nat) -> Real:
    return (vn71(p) if i==0 else 0) if j==0 else 0
@table(NP(),37,13)
def n72(p: Nat, i: Nat, j: Nat) -> Real:
    return n13(p,i,j)+n55(p,i,j)
@table(NP(),37,13)
def n73(p: Nat, i: Nat, j: Nat) -> Real:
    return sum(n71(p,k,l)*n72(p,i-k,j-l) for k in range(i+1) for l in range(j+1))
@table(NP(),37,13)
def n74(p: Nat, i: Nat, j: Nat) -> Real:
    return n70(p,i,j)+n73(p,i,j)
@table(NP(),37,13)
def n75(p: Nat, i: Nat, j: Nat) -> Real:
    return sum(n67(p,k,l)*n74(p,i-k,j-l) for k in range(i+1) for l in range(j+1))
@table(NP(),37,13)
def n76(p: Nat, i: Nat, j: Nat) -> Real:
    return n65(p,i,j)+n75(p,i,j)
def vn77(p: Nat) -> Real:
    return pe(p)
def n77(p: Nat, i: Nat, j: Nat) -> Real:
    return (vn77(p) if i==0 else 0) if j==0 else 0
@table(NP(),37,13)
def n78(p: Nat, i: Nat, j: Nat) -> Real:
    return sum(n77(p,k,l)*n39(p,i-k,j-l) for k in range(i+1) for l in range(j+1))
@table(NP(),37,13)
def n79(p: Nat, i: Nat, j: Nat) -> Real:
    return n76(p,i,j)+n78(p,i,j)
def PP(p: Nat, i: Nat, j: Nat) -> Real:
    return n79(p,i,j)
@table(NP(),192,37,13)
def tsPP(p: Nat, a: Nat, i: Nat, j: Nat) -> Real:
    return sum(PP(p,k,j)*mtg(a,k,i) for k in range(37))
@table(NP(),192)
def tlPP(p: Nat, a: Nat) -> Real:
    return sum(abs(tsPP(p,a,3+i,j)) for i in range(34) for j in range(13))
def shPP(p: Nat, a: Nat, b: Nat, i: Nat, j: Nat) -> Real:
    return sum(tsPP(p,a,i,k)*myg(b,k,j) for k in range(13))
def RA(p: Nat, i: Nat, j: Nat) -> Real:
    return cF(p,i,j)
@table(330,1,37,13)
def tsRA(p: Nat, a: Nat, i: Nat, j: Nat) -> Real:
    return sum(RA(p,k,j)*mrg(p,k,i) for k in range(37))
@table(330,1)
def tlRA(p: Nat, a: Nat) -> Real:
    return sum(abs(tsRA(p,a,3+i,j)) for i in range(34) for j in range(13))
def shRA(p: Nat, a: Nat, b: Nat, i: Nat, j: Nat) -> Real:
    return sum(tsRA(p,a,i,k)*myg(b,k,j) for k in range(13))
assert all(sum(abs(shRA(p,0,0,i,j)-real(0)*shRA(p,0,0,i,j)) for i in range(3) for j in range(13))+tlRA(p,0)+abs(real(0))*tlRA(p,0) < 2*(shRA(p,0,0,0,0)-real(0)*shRA(p,0,0,0,0)) for p in range(330))
def vn80(p: Nat) -> Real:
    return 1
def n80(p: Nat, i: Nat, j: Nat) -> Real:
    return (vn80(p) if i==0 else 0) if j==0 else 0
def vn81(p: Nat) -> Real:
    return 1
def n81(p: Nat, i: Nat, j: Nat) -> Real:
    return (vn81(p) if i==1 else 0) if j==0 else 0
@table(330,37,13)
def n82(p: Nat, i: Nat, j: Nat) -> Real:
    return n80(p,i,j)-n81(p,i,j)
@table(330,37,13)
def n83(p: Nat, i: Nat, j: Nat) -> Real:
    return sum(n82(p,k,l)*n82(p,i-k,j-l) for k in range(i+1) for l in range(j+1))
@table(330,37,13)
def n84(p: Nat, i: Nat, j: Nat) -> Real:
    return sum(n83(p,k,l)*n82(p,i-k,j-l) for k in range(i+1) for l in range(j+1))
@table(330,37,13)
def n85(p: Nat, i: Nat, j: Nat) -> Real:
    return sum(n84(p,k,l)*cF(p,i-k,j-l) for k in range(i+1) for l in range(j+1))
def vn86(p: Nat) -> Real:
    return gam(p) * RR * RR
def n86(p: Nat, i: Nat, j: Nat) -> Real:
    return (vn86(p) if i==0 else 0) if j==0 else 0
@table(330,37,13)
def n87(p: Nat, i: Nat, j: Nat) -> Real:
    return sum(n86(p,k,l)*n81(p,i-k,j-l) for k in range(i+1) for l in range(j+1))
@table(330,37,13)
def n88(p: Nat, i: Nat, j: Nat) -> Real:
    return sum(n87(p,k,l)*n81(p,i-k,j-l) for k in range(i+1) for l in range(j+1))
@table(330,37,13)
def n89(p: Nat, i: Nat, j: Nat) -> Real:
    return n85(p,i,j)-n88(p,i,j)
def RB(p: Nat, i: Nat, j: Nat) -> Real:
    return n89(p,i,j)
@table(330,1,37,13)
def tsRB(p: Nat, a: Nat, i: Nat, j: Nat) -> Real:
    return sum(RB(p,k,j)*mrg(p,k,i) for k in range(37))
@table(330,1)
def tlRB(p: Nat, a: Nat) -> Real:
    return sum(abs(tsRB(p,a,3+i,j)) for i in range(34) for j in range(13))
def shRB(p: Nat, a: Nat, b: Nat, i: Nat, j: Nat) -> Real:
    return sum(tsRB(p,a,i,k)*myg(b,k,j) for k in range(13))
assert all(gam(p)==0 or sum(abs(shRB(p,0,0,i,j)-real(0)*shRB(p,0,0,i,j)) for i in range(3) for j in range(13))+tlRB(p,0)+abs(real(0))*tlRB(p,0) < 2*(shRB(p,0,0,0,0)-real(0)*shRB(p,0,0,0,0)) for p in range(330))
def vn90(p: Nat) -> Real:
    return 2 * kap / RR
def n90(p: Nat, i: Nat, j: Nat) -> Real:
    return (vn90(p) if i==0 else 0) if j==0 else 0
def vn91(p: Nat) -> Real:
    return 1
def n91(p: Nat, i: Nat, j: Nat) -> Real:
    return (vn91(p) if i==0 else 0) if j==0 else 0
def vn92(p: Nat) -> Real:
    return 1
def n92(p: Nat, i: Nat, j: Nat) -> Real:
    return (vn92(p) if i==1 else 0) if j==0 else 0
@table(330,37,13)
def n93(p: Nat, i: Nat, j: Nat) -> Real:
    return n91(p,i,j)-n92(p,i,j)
@table(330,37,13)
def n94(p: Nat, i: Nat, j: Nat) -> Real:
    return sum(n93(p,k,l)*cFt(p,i-k,j-l) for k in range(i+1) for l in range(j+1))
def vn95(p: Nat) -> Real:
    return 3
def n95(p: Nat, i: Nat, j: Nat) -> Real:
    return (vn95(p) if i==0 else 0) if j==0 else 0
@table(330,37,13)
def n96(p: Nat, i: Nat, j: Nat) -> Real:
    return sum(n95(p,k,l)*cF(p,i-k,j-l) for k in range(i+1) for l in range(j+1))
@table(330,37,13)
def n97(p: Nat, i: Nat, j: Nat) -> Real:
    return n94(p,i,j)-n96(p,i,j)
@table(330,37,13)
def n98(p: Nat, i: Nat, j: Nat) -> Real:
    return sum(n90(p,k,l)*n97(p,i-k,j-l) for k in range(i+1) for l in range(j+1))
@table(330,37,13)
def n99(p: Nat, i: Nat, j: Nat) -> Real:
    return cB(p,i,j)-n98(p,i,j)
def RC(p: Nat, i: Nat, j: Nat) -> Real:
    return n99(p,i,j)
@table(330,1,37,13)
def tsRC(p: Nat, a: Nat, i: Nat, j: Nat) -> Real:
    return sum(RC(p,k,j)*mrg(p,k,i) for k in range(37))
@table(330,1)
def tlRC(p: Nat, a: Nat) -> Real:
    return sum(abs(tsRC(p,a,3+i,j)) for i in range(34) for j in range(13))
def shRC(p: Nat, a: Nat, b: Nat, i: Nat, j: Nat) -> Real:
    return sum(tsRC(p,a,i,k)*myg(b,k,j) for k in range(13))
assert all(sum(abs(shRC(p,0,0,i,j)-real(0)*shRC(p,0,0,i,j)) for i in range(3) for j in range(13))+tlRC(p,0)+abs(real(0))*tlRC(p,0) < 2*(shRC(p,0,0,0,0)-real(0)*shRC(p,0,0,0,0)) for p in range(330))
def vn100(p: Nat) -> Real:
    return 0.5
def n100(p: Nat, i: Nat, j: Nat) -> Real:
    return (vn100(p) if i==0 else 0) if j==0 else 0
def vn101(p: Nat) -> Real:
    return 1
def n101(p: Nat, i: Nat, j: Nat) -> Real:
    return (vn101(p) if i==0 else 0) if j==0 else 0
def vn102(p: Nat) -> Real:
    return 1
def n102(p: Nat, i: Nat, j: Nat) -> Real:
    return (vn102(p) if i==1 else 0) if j==0 else 0
@table(330,37,13)
def n103(p: Nat, i: Nat, j: Nat) -> Real:
    return n101(p,i,j)-n102(p,i,j)
@table(330,37,13)
def n104(p: Nat, i: Nat, j: Nat) -> Real:
    return sum(n103(p,k,l)*n103(p,i-k,j-l) for k in range(i+1) for l in range(j+1))
@table(330,37,13)
def n105(p: Nat, i: Nat, j: Nat) -> Real:
    return sum(n104(p,k,l)*cB(p,i-k,j-l) for k in range(i+1) for l in range(j+1))
@table(330,37,13)
def n106(p: Nat, i: Nat, j: Nat) -> Real:
    return sum(n102(p,k,l)*n103(p,i-k,j-l) for k in range(i+1) for l in range(j+1))
@table(330,37,13)
def n107(p: Nat, i: Nat, j: Nat) -> Real:
    return sum(n103(p,k,l)*cBt(p,i-k,j-l) for k in range(i+1) for l in range(j+1))
def vn108(p: Nat) -> Real:
    return 2
def n108(p: Nat, i: Nat, j: Nat) -> Real:
    return (vn108(p) if i==0 else 0) if j==0 else 0
@table(330,37,13)
def n109(p: Nat, i: Nat, j: Nat) -> Real:
    return sum(n108(p,k,l)*cB(p,i-k,j-l) for k in range(i+1) for l in range(j+1))
@table(330,37,13)
def n110(p: Nat, i: Nat, j: Nat) -> Real:
    return n107(p,i,j)-n109(p,i,j)
@table(330,37,13)
def n111(p: Nat, i: Nat, j: Nat) -> Real:
    return sum(n106(p,k,l)*n110(p,i-k,j-l) for k in range(i+1) for l in range(j+1))
@table(330,37,13)
def n112(p: Nat, i: Nat, j: Nat) -> Real:
    return n105(p,i,j)+n111(p,i,j)
def vn113(p: Nat) -> Real:
    return kap / RR
def n113(p: Nat, i: Nat, j: Nat) -> Real:
    return (vn113(p) if i==0 else 0) if j==0 else 0
@table(330,37,13)
def n114(p: Nat, i: Nat, j: Nat) -> Real:
    return sum(n113(p,k,l)*n102(p,i-k,j-l) for k in range(i+1) for l in range(j+1))
@table(330,37,13)
def n115(p: Nat, i: Nat, j: Nat) -> Real:
    return sum(n114(p,k,l)*n103(p,i-k,j-l) for k in range(i+1) for l in range(j+1))
def vn116(p: Nat) -> Real:
    return 6
def n116(p: Nat, i: Nat, j: Nat) -> Real:
    return (vn116(p) if i==0 else 0) if j==0 else 0
@table(330,37,13)
def n117(p: Nat, i: Nat, j: Nat) -> Real:
    return sum(n116(p,k,l)*cF(p,i-k,j-l) for k in range(i+1) for l in range(j+1))
@table(330,37,13)
def n118(p: Nat, i: Nat, j: Nat) -> Real:
    return sum(n116(p,k,l)*n103(p,i-k,j-l) for k in range(i+1) for l in range(j+1))
@table(330,37,13)
def n119(p: Nat, i: Nat, j: Nat) -> Real:
    return sum(n118(p,k,l)*cFt(p,i-k,j-l) for k in range(i+1) for l in range(j+1))
@table(330,37,13)
def n120(p: Nat, i: Nat, j: Nat) -> Real:
    return n117(p,i,j)-n119(p,i,j)
@table(330,37,13)
def n121(p: Nat, i: Nat, j: Nat) -> Real:
    return sum(n104(p,k,l)*cFtt(p,i-k,j-l) for k in range(i+1) for l in range(j+1))
@table(330,37,13)
def n122(p: Nat, i: Nat, j: Nat) -> Real:
    return n120(p,i,j)+n121(p,i,j)
@table(330,37,13)
def n123(p: Nat, i: Nat, j: Nat) -> Real:
    return sum(n115(p,k,l)*n122(p,i-k,j-l) for k in range(i+1) for l in range(j+1))
@table(330,37,13)
def n124(p: Nat, i: Nat, j: Nat) -> Real:
    return n112(p,i,j)-n123(p,i,j)
@table(330,37,13)
def n125(p: Nat, i: Nat, j: Nat) -> Real:
    return sum(n100(p,k,l)*n124(p,i-k,j-l) for k in range(i+1) for l in range(j+1))
@table(330,37,13)
def n126(p: Nat, i: Nat, j: Nat) -> Real:
    return sum(n104(p,k,l)*n103(p,i-k,j-l) for k in range(i+1) for l in range(j+1))
@table(330,37,13)
def n127(p: Nat, i: Nat, j: Nat) -> Real:
    return sum(n126(p,k,l)*cF(p,i-k,j-l) for k in range(i+1) for l in range(j+1))
def vn128(p: Nat) -> Real:
    return (EU() + epsH() / kH(p)) * RR
def n128(p: Nat, i: Nat, j: Nat) -> Real:
    return (vn128(p) if i==0 else 0) if j==0 else 0
@table(330,37,13)
def n129(p: Nat, i: Nat, j: Nat) -> Real:
    return sum(n128(p,k,l)*n102(p,i-k,j-l) for k in range(i+1) for l in range(j+1))
def vn130(p: Nat) -> Real:
    return 1 + 2 * pe(p) + pe(330 + p)
def n130(p: Nat, i: Nat, j: Nat) -> Real:
    return (vn130(p) if i==0 else 0) if j==0 else 0
@table(330,37,13)
def n131(p: Nat, i: Nat, j: Nat) -> Real:
    return n129(p,i,j)+n130(p,i,j)
@table(330,37,13)
def n132(p: Nat, i: Nat, j: Nat) -> Real:
    return sum(n127(p,k,l)*n131(p,i-k,j-l) for k in range(i+1) for l in range(j+1))
@table(330,37,13)
def n133(p: Nat, i: Nat, j: Nat) -> Real:
    return n125(p,i,j)-n132(p,i,j)
def vn134(p: Nat) -> Real:
    return HH(p) * RR * RR
def n134(p: Nat, i: Nat, j: Nat) -> Real:
    return (vn134(p) if i==0 else 0) if j==0 else 0
@table(330,37,13)
def n135(p: Nat, i: Nat, j: Nat) -> Real:
    return sum(n134(p,k,l)*n102(p,i-k,j-l) for k in range(i+1) for l in range(j+1))
@table(330,37,13)
def n136(p: Nat, i: Nat, j: Nat) -> Real:
    return sum(n135(p,k,l)*n102(p,i-k,j-l) for k in range(i+1) for l in range(j+1))
@table(330,37,13)
def n137(p: Nat, i: Nat, j: Nat) -> Real:
    return n133(p,i,j)+n136(p,i,j)
@table(330,37,13)
def n138(p: Nat, i: Nat, j: Nat) -> Real:
    return sum(cF(p,k,l)*n137(p,i-k,j-l) for k in range(i+1) for l in range(j+1))
def vn139(p: Nat) -> Real:
    return RR / (4 * kap)
def n139(p: Nat, i: Nat, j: Nat) -> Real:
    return (vn139(p) if i==0 else 0) if j==0 else 0
@table(330,37,13)
def n140(p: Nat, i: Nat, j: Nat) -> Real:
    return sum(n139(p,k,l)*n102(p,i-k,j-l) for k in range(i+1) for l in range(j+1))
@table(330,37,13)
def n141(p: Nat, i: Nat, j: Nat) -> Real:
    return sum(n140(p,k,l)*n103(p,i-k,j-l) for k in range(i+1) for l in range(j+1))
@table(330,37,13)
def n142(p: Nat, i: Nat, j: Nat) -> Real:
    return sum(n141(p,k,l)*cB(p,i-k,j-l) for k in range(i+1) for l in range(j+1))
@table(330,37,13)
def n143(p: Nat, i: Nat, j: Nat) -> Real:
    return sum(n142(p,k,l)*cB(p,i-k,j-l) for k in range(i+1) for l in range(j+1))
@table(330,37,13)
def n144(p: Nat, i: Nat, j: Nat) -> Real:
    return n138(p,i,j)-n143(p,i,j)
def RD(p: Nat, i: Nat, j: Nat) -> Real:
    return n144(p,i,j)
@table(330,1,37,13)
def tsRD(p: Nat, a: Nat, i: Nat, j: Nat) -> Real:
    return sum(RD(p,k,j)*mrg(p,k,i) for k in range(37))
@table(330,1)
def tlRD(p: Nat, a: Nat) -> Real:
    return sum(abs(tsRD(p,a,3+i,j)) for i in range(34) for j in range(13))
def shRD(p: Nat, a: Nat, b: Nat, i: Nat, j: Nat) -> Real:
    return sum(tsRD(p,a,i,k)*myg(b,k,j) for k in range(13))
assert all(sum(abs(shRD(p,0,0,i,j)-real(0)*shRD(p,0,0,i,j)) for i in range(3) for j in range(13))+tlRD(p,0)+abs(real(0))*tlRD(p,0) < 2*(shRD(p,0,0,0,0)-real(0)*shRD(p,0,0,0,0)) for p in range(330))
assert 1<fco(0) and 660<=NP() and 0.3<epsH()
assert all(0<pk(p) and 0<ps(p) for p in range(NP()))
assert all(660<=hm(m) and hm(m)<NP() and pk(hm(m))*(real(m)+1)<=100 and pe(hm(m))<=1+epsH()*real(m)/100 for m in range(4000))
assert all(0<kH(n) and pk(n)*(RR*rg(n+1))<=kdd and ps(n)*(RR*rg(n+1))<=sd(n) and pk(330+n)*(RR*rg(n+1))<=1/(2*966.1)-kH(n) and ps(330+n)*(RR*rg(n+1))<=kap-2*sd(n) for n in range(330))
assert all(ww(n,330)==0 and all(0<=ww(n,m) for m in range(331)) for n in range(330))
def tau(n: Nat, a: Nat, b: Nat) -> Real:
    return max(0,HH(n)-gam(n)*(ww(n,a)+ww(n,b)))
assert all(tau(n,a,b)+tau(a,n,b)+tau(b,a,n)<=CC() for n in range(331) for a in range(331) for b in range(331))
def mlo(n: Nat, a: Nat, b: Nat) -> Nat: ...
def mhi(n: Nat, a: Nat, b: Nat) -> Nat: ...
assert all((mlo(n,a,b)==0 or 2*tg(a+1)*real(mlo(n,a,b))<=real(n)*(1+tg(a+1)*yg(b))) and (mhi(n,a,b)==331 or (real(n)+1)*(1+tg(a)*yg(b+1))<2*tg(a)*real(mhi(n,a,b))) and mlo(n,a,b)<=330 and all(m<mlo(n,a,b) or ww(n,m)<=wb(n,a,b) for m in range(mhi(n,a,b))) for n in range(330) for a in range(192) for b in range(64))
assert all(sum(abs(shPP(p,a,b,i,j)-wb(p,a,b)*shPD(0,a,b,i,j)) for i in range(3) for j in range(13))+tlPP(p,a)+abs(wb(p,a,b))*tlPD(0,a) < 2*(shPP(p,a,b,0,0)-wb(p,a,b)*shPD(0,a,b,0,0)) for p in range(NP()) for a in range(192) for b in range(64))

def ga(p: Nat, i: Nat, j: Nat) -> Real: ...
def gc(p: Nat) -> Real: ...
def gm(i: Nat) -> Real:
    return 966.1 if i==0 else 1836.15267 if i==1 else 3670.48297
def gq(i: Nat) -> Real:
    return -1 if i<2 else 1
def gel(p: Nat, q: Nat) -> Real:
    @table(5,5)
    def A0(i: Nat, j: Nat) -> Real:
        return ga(p,i,j)+ga(q,i,j)
    @table(5,5)
    def A1(i: Nat, j: Nat) -> Real:
        return qm_eliminate(0,i,j,A0(i,j),A0(i,0),A0(0,j),A0(0,0))
    @table(5,5)
    def A2(i: Nat, j: Nat) -> Real:
        return qm_eliminate(1,i,j,A1(i,j),A1(i,1),A1(1,j),A1(1,1))
    @table(5,5)
    def A3(i: Nat, j: Nat) -> Real:
        return qm_eliminate(2,i,j,A2(i,j),A2(i,2),A2(2,j),A2(2,2))
    @table(5,5)
    def A4(i: Nat, j: Nat) -> Real:
        return qm_eliminate(3,i,j,A3(i,j),A3(i,3),A3(3,j),A3(3,3))
    @table(5,5)
    def A5(i: Nat, j: Nat) -> Real:
        return qm_eliminate(4,i,j,A4(i,j),A4(i,4),A4(4,j),A4(4,4))
    return sqrt(pi**5/(A0(0,0)*A1(1,1)*A2(2,2)*A3(3,3)*A4(4,4)))**3*(sum(3*sum(ga(p,i,j)*sum(A5(j,l)*ga(q,i,l) for l in range(5)) for j in range(5))/gm(i) for i in range(5))+sum(gq(i)*gq(j)*qm_avg_inv(A5(i,i)-A5(i,j)-A5(j,i)+A5(j,j),0) if j<i else 0 for i in range(5) for j in range(5))-EU())
assert all(all(ga(p,i,j)==ga(p,j,i) for i in range(5) for j in range(5)) and psd(5,lambda i,j: ga(p,i,j)-(0.001 if i==j else 0)) for p in range(540))
assert sum(gc(p)*gel(p,q)*gc(q) for p in range(540) for q in range(540))<0

assert CC()<=6*pi*kap*(real(1039056630)-3)
```

The certificate's arrays, by value or by size: mlo: 330 × 192 × 64; mhi: 330 × 192 × 64; ga: 540 × 5 × 5; gc: 540; EU = -1114.1463750626144; NP = 857; pe: 857; co: 857 × 3 × 17 × 5; pk: 857; ps: 857; epsH = 0.3031858509375887; gam: 331; ww: 331 × 331; wbd: 330 × 192 × 64; kH: 330; sd: 330; HH: 331; CC = 8001376.024419037; fco: 7; bco: 12; hm: 4000.

## Proof

Comments that start with `-->` or `/->` are Lean's own output: what is new in the first goal and its hypotheses before the next tactic, apart from very long entries. In them, … is a subterm that hasn't changed since that goal or hypothesis was last shown.

```lean
-- Left out here: 1050 repetitive declarations (Config, unit, unitOf, …, hermiteGauss_repulsion).
section
noncomputable section
namespace W
open Finset QM
def ev (c : ℕ → ℕ → ℝ) (t y : ℝ) : ℝ := ∑ i ∈ range 37, ∑ j ∈ range 13, c i j * (t^i * y^j)
def Sp (n m : ℕ) (c : ℕ → ℕ → ℝ) : Prop := ∀ i j, n < i ∨ m < j → c i j = 0
def Rp (n m : ℕ) (c : ℕ → ℕ → ℝ) (t y v : ℝ) : Prop := Sp n m c ∧ ev c t y = v
def dt (c : ℕ → ℕ → ℝ) (i j : ℕ) : ℝ := ((i+1:ℕ):ℝ) * c (i+1) j
def dy (c : ℕ → ℕ → ℝ) (i j : ℕ) : ℝ := ((j+1:ℕ):ℝ) * c i (j+1)
section
variable {n m n' m' : ℕ} {c d : ℕ → ℕ → ℝ} {t y u v : ℝ}
lemma Sp.dt (h : Sp n m c) : Sp n m (dt c) := fun i j k => by simp [W.dt, h (i+1) j (by omega)]
lemma Sp.dy (h : Sp n m c) : Sp n m (dy c) := fun i j k => by simp [W.dy, h i (j+1) (by omega)]
lemma Sp.rp (h : Sp n m c) (t y) : Rp n m c t y (ev c t y) := ⟨h,rfl⟩
lemma rmon (a b : ℕ) (v t y : ℝ) (h : a<37 ∧ b<13) : Rp a b (fun i j => if j=b then if i=a then v else 0 else 0) t y (v*(t^a*y^b)) :=
  ⟨fun i j h => by grind, by simp [ev, ite_mul,h.1,h.2]⟩
lemma Rp.add (h : Rp n m c t y u) (g : Rp n' m' d t y v) (a b) (k : n≤a ∧ n'≤a ∧ m≤b ∧ m'≤b) : Rp a b (fun i j => c i j+d i j) t y (u+v) :=
  ⟨fun i j l => by simp [h.1 i j (by omega),g.1 i j (by omega)], by simp [←h.2,←g.2,ev,add_mul,sum_add_distrib]⟩
lemma Rp.sub (h : Rp n m c t y u) (g : Rp n' m' d t y v) (a b) (k : n≤a ∧ n'≤a ∧ m≤b ∧ m'≤b) : Rp a b (fun i j => c i j-d i j) t y (u-v) :=
  ⟨fun i j l => by simp [h.1 i j (by omega),g.1 i j (by omega)], by simp [←h.2,←g.2,ev,sub_mul]⟩
lemma cnv (N : ℕ) (f : ℕ → ℕ → ℝ) (h : ∀ k l, N≤k+l → f k l=0) : ∑ k ∈ range N, ∑ l ∈ range N, f k l = ∑ i ∈ range N, ∑ k ∈ range (i+1), f k (i-k) := by
  rw [sum_range_diag_flip]
  refine sum_congr rfl fun k _ => (sum_subset (range_mono (by omega)) fun l _ g => h _ _ (by simp at g; omega)).symm
lemma Rp.mul (h : Rp n m c t y u) (g : Rp n' m' d t y v) (a b) (k : n+n'=a ∧ m+m'=b ∧ a<37 ∧ b<13) : Rp a b (fun i j => ∑ k ∈ range (i+1), ∑ l ∈ range (j+1), c k l*d (i-k) (j-l)) t y (u*v) := by
  have z (i j p q) (o : a < i+p ∨ b<j+q) : c i j=0 ∨ d p q=0 := by
    by_cases e : n < i ∨ m<j
    --> e : n < i ∨ m < j
    exacts [.inl (h.1 _ _ e), .inr (g.1 _ _ (by omega))]
  refine ⟨fun i j o => sum_eq_zero fun p _ => sum_eq_zero fun q _ => mul_eq_zero.2 (z _ _ _ _ (by omega)), ?_⟩
  --> ⊢ ev (fun i j => ∑ k ∈ range (i + 1), ∑ l ∈ range (j + 1), c k l * d (i - k) (j - l)) t y = u * v
  rw [←h.2,←g.2]; symm; unfold ev
  --> ⊢ (∑ i ∈ range 37, ∑ j ∈ range 13, c i j * (t ^ i * y ^ j)) * ∑ i ∈ range 37, ∑ j ∈ range 13, d i j * (t ^ i * y ^ j) = ∑ i ∈ range 37, ∑ j ∈ range 13, … i j * (t ^ i * y ^ j)
  rw [sum_mul_sum,cnv]
  --> ⊢ ∑ i ∈ range 37, ∑ k ∈ range (i + 1), (∑ j ∈ range 13, c k j * (t ^ k * y ^ j)) * ∑ j ∈ range 13, d (i - k) j * (t ^ (i - k) * y ^ j) = …
  · refine sum_congr rfl fun i _ => ?_
    --> i : ℕ;  x✝ : i ∈ range 37
    --> ⊢ ∑ k ∈ range (i + 1), (∑ j ∈ range 13, c k j * (t ^ k * y ^ j)) * ∑ j ∈ range 13, d (i - k) j * (t ^ (i - k) * y ^ j) = ∑ j ∈ range 13, (fun i j => ∑ k ∈ range (i + 1), ∑ l ∈ range (j + 1), c k l * d (i - k) (j - l)) i j * (t ^ i * y ^ j)
    conv_rhs => simp only [sum_mul]; rw [sum_comm]
    --> ⊢ … = ∑ y_1 ∈ range (i + 1), ∑ x ∈ range 13, ∑ i_1 ∈ range (x + 1), c y_1 i_1 * d (i - y_1) (x - i_1) * (t ^ i * y ^ x)
    refine sum_congr rfl fun p hp => ?_
    --> p : ℕ;  hp : p ∈ range (i + 1)
    --> ⊢ (∑ j ∈ range 13, c p j * (t ^ p * y ^ j)) * ∑ j ∈ range 13, d (i - p) j * (t ^ (i - p) * y ^ j) = ∑ x ∈ range 13, ∑ i_1 ∈ range (x + 1), c p i_1 * d (i - p) (x - i_1) * (t ^ i * y ^ x)
    rw [sum_mul_sum,cnv]
    --> ⊢ ∑ i_1 ∈ range 13, ∑ k ∈ range (i_1 + 1), c p k * (t ^ p * y ^ k) * (d (i - p) (i_1 - k) * (t ^ (i - p) * y ^ (i_1 - k))) = …
    · refine sum_congr rfl fun j _ => sum_congr rfl fun q hq => ?_
      --> j : ℕ;  x✝ : j ∈ range 13;  q : ℕ;  hq : q ∈ range (j + 1)
      --> ⊢ c p q * (t ^ p * y ^ q) * (d (i - p) (j - q) * (t ^ (i - p) * y ^ (j - q))) = c p q * d (i - p) (j - q) * (t ^ i * y ^ j)
      rw [←pow_mul_pow_sub t (mem_range_succ_iff.1 hp),←pow_mul_pow_sub y (mem_range_succ_iff.1 hq)]; /-> ⊢ … = c p q * d (i - p) (j - q) * (t ^ p * t ^ (i - p) * (y ^ q * y ^ (j - q))) -/ ring
    --> ⊢ ∀ (k l : ℕ), 13 ≤ k + l → c p k * (t ^ p * y ^ k) * (d (i - p) l * (t ^ (i - p) * y ^ l)) = 0
    · intro j q o; /-> j q : ℕ;  o : 13 ≤ j + q  ⊢ c p j * (t ^ p * y ^ j) * (d (i - p) q * (t ^ (i - p) * y ^ q)) = 0 -/ rcases z p j (i-p) q (by omega) with e|e <;> simp [e]
  --> ⊢ ∀ (k l : ℕ), 37 ≤ k + l → (∑ j ∈ range 13, c k j * (t ^ k * y ^ j)) * ∑ j ∈ range 13, d l j * (t ^ l * y ^ j) = 0
  · intro i p o; rw [sum_mul_sum]
    --> i p : ℕ;  o : 37 ≤ i + p
    --> ⊢ ∑ i_1 ∈ range 13, ∑ j ∈ range 13, c i i_1 * (t ^ i * y ^ i_1) * (d p j * (t ^ p * y ^ j)) = 0
    refine sum_eq_zero fun j _ => sum_eq_zero fun q _ => ?_
    --> j : ℕ;  x✝¹ : j ∈ range 13;  q : ℕ;  x✝ : q ∈ range 13
    --> ⊢ c i j * (t ^ i * y ^ j) * (d p q * (t ^ p * y ^ q)) = 0
    rcases z i j p q (by omega) with e|e <;> simp [e]
lemma Sp.der (h : Sp 16 4 c) {f g : ℝ → ℝ} (hf : HasDerivAt f u t) (hg : HasDerivAt g v t) :
    HasDerivAt (fun s => ev c (f s) (g s)) (ev (W.dt c) (f t) (g t)*u+ev (W.dy c) (f t) (g t)*v) t := by
  have a (t y) : ev (W.dt c) t y = ∑ i ∈ range 37, ∑ j ∈ range 13, i*c i j*(t^(i-1)*y^j) := by
    rw [ev,sum_range_succ _ 36,sum_range_succ' _ 36]; /-> ⊢ ∑ x ∈ range 36, ∑ j ∈ range 13, W.dt c x j * (t ^ x * y ^ j) + ∑ j ∈ range 13, W.dt c 36 j * (t ^ 36 * y ^ j) = ∑ k ∈ range 36, ∑ j ∈ range 13, ↑(k + 1) * c (k + 1) j * (t ^ (k + 1 - 1) * y ^ j) + ∑ j ∈ range 13, ↑0 * c 0 j * (t ^ (0 - 1) * y ^ j) -/ simp [W.dt,fun j => h 37 j (by omega)]
  have b (t y) : ev (W.dy c) t y = ∑ i ∈ range 37, ∑ j ∈ range 13, j*c i j*(t^i*y^(j-1)) := by
    refine sum_congr rfl fun i _ => ?_
    --> i : ℕ;  x✝ : i ∈ range 37
    --> ⊢ ∑ j ∈ range 13, W.dy c i j * (t ^ i * y ^ j) = ∑ j ∈ range 13, ↑j * c i j * (t ^ i * y ^ (j - 1))
    rw [sum_range_succ _ 12,sum_range_succ' _ 12]; /-> ⊢ ∑ x ∈ range 12, W.dy c i x * (t ^ i * y ^ x) + W.dy c i 12 * (t ^ i * y ^ 12) = ∑ k ∈ range 12, ↑(k + 1) * c i (k + 1) * (t ^ i * y ^ (k + 1 - 1)) + ↑0 * c i 0 * (t ^ i * y ^ (0 - 1)) -/ simp [W.dy,h i 13 (by omega)]
  simp only [a,b,sum_mul,←sum_add_distrib]
  --> ⊢ HasDerivAt (fun s => ev c (f s) (g s)) (∑ x ∈ range 37, ∑ x_1 ∈ range 13, (↑x * c x x_1 * (f t ^ (x - 1) * g t ^ x_1) * u + ↑x_1 * c x x_1 * (f t ^ x * g t ^ (x_1 - 1)) * v)) t
  exact HasDerivAt.fun_sum fun i _ => HasDerivAt.fun_sum fun j _ => (((hf.fun_pow i).fun_mul (hg.fun_pow j)).const_mul (c i j)).congr_deriv (by ring)
def sm (a b : ℝ) (k i : ℕ) : ℝ := ((b-a)/2)^i*((a+b)/2)^(k-i)*(k.choose i:ℝ)
lemma shift {a b : ℝ} (h : t ∈ Set.Icc a b) : ∃ u : ℝ, |u|≤1 ∧ ∀ N (c : ℕ → ℝ), ∑ k ∈ range N, c k*t^k = ∑ i ∈ range N, (∑ k ∈ range N, c k*sm a b k i)*u^i := by
  obtain ⟨p,q,hp,hq,e,f⟩ := Icc_subset_segment h
  --> p q : ℝ;  hp : 0 ≤ p;  hq : 0 ≤ q;  e : p + q = 1;  f : p • a + q • b = t
  refine ⟨q-p,abs_le.2 ⟨by linarith,by linarith⟩,fun N c => ?_⟩
  --> N : ℕ;  c : ℕ → ℝ
  --> ⊢ ∑ k ∈ range N, c k * t ^ k = ∑ i ∈ range N, (∑ k ∈ range N, c k * sm a b k i) * (q - p) ^ i
  have : t=(b-a)/2*(q-p)+(a+b)/2 := by simp only [smul_eq_mul] at f; /-> f : p * a + q * b = t -/ linear_combination (a+b)/2*e-f
  simp only [sum_mul]; rw [sum_comm]; refine sum_congr rfl fun k hk => ?_
  --> k : ℕ;  hk : k ∈ range N  ⊢ c k * t ^ k = ∑ x ∈ range N, c k * sm a b k x * (q - p) ^ x
  rw [←sum_subset (range_mono (show k+1≤N from mem_range.1 hk)) (fun i _ g => by simp [sm,Nat.choose_eq_zero_of_lt (show k < i by simpa using g)]),this,add_pow,mul_sum]
  --> ⊢ ∑ i ∈ range (k + 1), c k * (((b - a) / 2 * (q - p)) ^ i * ((a + b) / 2) ^ (k - i) * ↑(k.choose i)) = ∑ x ∈ range (k + 1), c k * sm a b k x * (q - p) ^ x
  refine sum_congr rfl fun i _ => ?_
  --> i : ℕ;  x✝ : i ∈ range (k + 1)
  --> ⊢ c k * (((b - a) / 2 * (q - p)) ^ i * ((a + b) / 2) ^ (k - i) * ↑(k.choose i)) = c k * sm a b k i * (q - p) ^ i
  rw [sm,mul_pow]; /-> ⊢ c k * (((b - a) / 2) ^ i * (q - p) ^ i * ((a + b) / 2) ^ (k - i) * ↑(k.choose i)) = c k * (((b - a) / 2) ^ i * ((a + b) / 2) ^ (k - i) * ↑(k.choose i)) * (q - p) ^ i -/ ring
def ts (c : ℕ → ℕ → ℝ) (a b : ℝ) (i j : ℕ) := ∑ k ∈ range 37, c k j*sm a b k i
def tl (c : ℕ → ℕ → ℝ) (a b : ℝ) := ∑ i ∈ range 34, ∑ j ∈ range 13, |ts c a b (3+i) j|
def sh (c : ℕ → ℕ → ℝ) (a b e f : ℝ) (i j : ℕ) := ∑ k ∈ range 13, ts c a b i k*sm e f k j
lemma box {a b e f : ℝ} (c d) (w : ℝ) (ht : t ∈ Set.Icc a b) (hy : y ∈ Set.Icc e f) (y1 : |y|≤1)
    (h : (∑ i ∈ range 3, ∑ j ∈ range 13, |sh c a b e f i j-w*sh d a b e f i j|)+tl c a b+|w| *tl d a b < 2*(sh c a b e f 0 0-w*sh d a b e f 0 0)) : w*ev d t y<ev c t y := by
  obtain ⟨u,u1,hu⟩ := shift ht
  --> u : ℝ;  u1 : |u| ≤ 1
  --> hu : ∀ (N : ℕ) (c : ℕ → ℝ), ∑ k ∈ range N, c k * t ^ k = ∑ i ∈ range N, (∑ k ∈ range N, c k * sm a b k i) * u ^ i
  obtain ⟨v,v1,hv⟩ := shift hy
  --> v : ℝ;  v1 : |v| ≤ 1
  --> hv : ∀ (N : ℕ) (c : ℕ → ℝ), ∑ k ∈ range N, c k * y ^ k = ∑ i ∈ range N, (∑ k ∈ range N, c k * sm e f k i) * v ^ i
  have B (s v : ℝ) (i j : ℕ) (h : |v|≤1) : |s*v^j*u^i|≤|s| := by
    simp only [abs_mul,abs_pow]; grw [h,u1]; /-> ⊢ |s| * 1 ^ j * 1 ^ i ≤ |s| -/ simp
  have A (c) : |ev c t y-∑ i ∈ range 3, ∑ j ∈ range 13, sh c a b e f i j*v^j*u^i|≤tl c a b := by
    have : ev c t y=∑ i ∈ range (3+34), ∑ j ∈ range 13, ts c a b i j*y^j*u^i := by
      rw [ev,sum_comm,sum_comm (s:=range (3+34))]; refine sum_congr rfl fun j _ => ?_
      --> j : ℕ;  x✝ : j ∈ range 13
      --> ⊢ ∑ x ∈ range 37, c x j * (t ^ x * y ^ j) = ∑ x ∈ range (3 + 34), ts c a b x j * y ^ j * u ^ x
      simp only [←mul_assoc]; rw [←sum_mul,hu,sum_mul]; /-> ⊢ ∑ i ∈ range 37, (∑ k ∈ range 37, c k j * sm a b k i) * u ^ i * y ^ j = … -/ exact sum_congr rfl fun _ _ => mul_right_comm _ _ _
    have k (i) : ∑ j ∈ range 13, sh c a b e f i j*v^j*u^i=∑ j ∈ range 13, ts c a b i j*y^j*u^i := by
      rw [←sum_mul,←sum_mul,hv]; /-> ⊢ (∑ i_1 ∈ range 13, sh c a b e f i i_1 * v ^ i_1) * u ^ i = (∑ i_1 ∈ range 13, (∑ k ∈ range 13, ts c a b i k * sm e f k i_1) * v ^ i_1) * u ^ i -/ rfl
    rw [this,sum_range_add]; simp only [k,add_sub_cancel_left]
    --> ⊢ |∑ x ∈ range 34, ∑ j ∈ range 13, ts c a b (3 + x) j * y ^ j * u ^ (3 + x)| ≤ tl c a b
    exact (abs_sum_le_sum_abs _ _).trans (sum_le_sum fun i _ => (abs_sum_le_sum_abs _ _).trans (sum_le_sum fun j _ => B _ _ _ _ y1))
  have C (s : ℕ → ℕ → ℝ) : 2*s 0 0≤∑ i ∈ range 3, ∑ j ∈ range 13, (|s i j|+s i j*v^j*u^i) := by
    rw [←sum_product']
    --> ⊢ 2 * s 0 0 ≤ ∑ x ∈ range 3 ×ˢ range 13, (|s x.1 x.2| + s x.1 x.2 * v ^ x.2 * u ^ x.1)
    refine le_trans ?_ (single_le_sum (a:=(0,0)) (fun p _ => ?_) (by simp))
    --> ⊢ 2 * s 0 0 ≤ |s (0, 0).1 (0, 0).2| + s (0, 0).1 (0, 0).2 * v ^ (0, 0).2 * u ^ (0, 0).1
    · simp; /-> ⊢ 2 * s 0 0 ≤ |s 0 0| + s 0 0 -/ linarith [le_abs_self (s 0 0)]
    --> p : ℕ × ℕ;  x✝ : p ∈ range 3 ×ˢ range 13  ⊢ 0 ≤ |s p.1 p.2| + s p.1 p.2 * v ^ p.2 * u ^ p.1
    · linarith [(abs_le.1 (B (s p.1 p.2) v p.1 p.2 v1)).1]
  have h1 := C fun i j => sh c a b e f i j-w*sh d a b e f i j
  --> h1 : 2 * (sh c a b e f 0 0 - w * sh d a b e f 0 0) ≤ ∑ i ∈ range 3, ∑ j ∈ range 13, (|sh c a b e f i j - w * sh d a b e f i j| + (sh c a b e f i j - w * sh d a b e f i j) * v ^ j * u ^ i)
  have h2 := (abs_le.1 (A c)).1
  --> h2 : -tl c a b ≤ ev c t y - ∑ i ∈ range 3, ∑ j ∈ range 13, sh c a b e f i j * v ^ j * u ^ i
  have h3 := mul_le_mul_of_nonneg_left (A d) (abs_nonneg w)
  --> h3 : |w| * |ev d t y - ∑ i ∈ range 3, ∑ j ∈ range 13, sh d a b e f i j * v ^ j * u ^ i| ≤ |w| * tl d a b
  rw [←abs_mul] at h3
  --> h3 : |w * (ev d t y - ∑ i ∈ range 3, ∑ j ∈ range 13, sh d a b e f i j * v ^ j * u ^ i)| ≤ |w| * tl d a b
  simp only [sum_add_distrib,sub_mul,sum_sub_distrib,mul_assoc,←mul_sum] at h1 h2 h3
  --> h1 : … ≤ ∑ x ∈ range 3, ∑ x_1 ∈ range 13, |sh c a b e f x x_1 - w * sh d a b e f x x_1| + (∑ x ∈ range 3, ∑ x_1 ∈ range 13, sh c a b e f x x_1 * (v ^ x_1 * u ^ x) - w * ∑ i ∈ range 3, ∑ i_1 ∈ range 13, sh d a b e f i i_1 * (v ^ i_1 * u ^ i))
  --> h2 : -tl c a b ≤ ev c t y - ∑ x ∈ range 3, ∑ x_1 ∈ range 13, sh c a b e f x x_1 * (v ^ x_1 * u ^ x)
  --> h3 : |w * (ev d t y - ∑ x ∈ range 3, ∑ x_1 ∈ range 13, sh d a b e f x x_1 * (v ^ x_1 * u ^ x))| ≤ |w| * tl d a b
  linarith [(abs_le.1 h3).2]
lemma cover (g : ℕ → ℝ) (n : ℕ) (a : g 0≤t) (b : t≤g (n+1)) : ∃ i<n+1, t ∈ Set.Icc (g i) (g (i+1)) := by
  induction n with
  | zero => exact ⟨0,by simp,a,b⟩
  | succ n ih =>
    rcases le_total t (g (n+1)) with h|h
    · obtain ⟨i,k,l⟩ := ih h; exact ⟨i,by omega,l⟩
    · exact ⟨n+1,by simp,h,b⟩
end
def DT (U V : ℕ → ℕ → ℝ) (t y : ℝ) := 8*t*ev U t y-4*t^2*(1-t^2)*ev (dt U) t y-8*t^2*y*ev V t y+4*t^2*(1-y^2)*ev (dy V) t y
def NT (U V : ℕ → ℕ → ℝ) (t y : ℝ) := 4*((1-t^2)*ev U t y^2+t^2*(1-y^2)*ev V t y^2)
def DR (σ : ℝ) (Z : ℕ → ℕ → ℝ) (t y : ℝ) := ev Z t y*(σ*t+y)*(1-t^2*y^2)-(1-t^2)*(1-y^2)/2*((ev Z t y+t*ev (dt Z) t y)*t*(σ+t*y)+ev (dy Z) t y*(1+σ*t*y))
def NR (Z : ℕ → ℕ → ℝ) (t y : ℝ) := (1-t^2)*(1-y^2)*ev Z t y^2/4
end W
end
end

-- Module Ce
def Ce.Facts : Prop :=
  (∀ «p» : ℕ, «p» < (330 : ℕ) → ((((∑ «i» ∈ Finset.range (3 : ℕ), (∑ «j» ∈ Finset.range (13 : ℕ), (|((Numerics.«shRA» «p» (0 : ℕ) (0 : ℕ) «i» «j») - (((0 : ℝ)) * (Numerics.«shRA» «p» (0 : ℕ) (0 : ℕ) «i» «j»)))|))) + (Numerics.«tlRA» «p» (0 : ℕ))) + ((|((0 : ℝ))|) * … (the rest restates the numerics in Lean)
section
namespace W
open Numerics
lemma sU (p) : Sp 16 4 (cU p) := fun i j h => if_neg (by omega)
lemma sV (p) : Sp 16 4 (cV p) := fun i j h => if_neg (by omega)
lemma sZ (p) : Sp 16 4 (cZ p) := fun i j h => if_neg (by omega)
lemma sF (p) : Sp 6 0 (cF p) := fun i j h => if_neg (by omega)
lemma sB (p) : Sp 11 0 (cB p) := fun i j h => if_neg (by omega)
lemma sUt (p) : Sp 16 4 (cUt p) := (sU p).dt
lemma eUt (p) : cUt p = dt (cU p) := rfl
lemma sVy (p) : Sp 16 4 (cVy p) := (sV p).dy
lemma eVy (p) : cVy p = dy (cV p) := rfl
lemma sZt (p) : Sp 16 4 (cZt p) := (sZ p).dt
lemma eZt (p) : cZt p = dt (cZ p) := rfl
lemma sZy (p) : Sp 16 4 (cZy p) := (sZ p).dy
lemma eZy (p) : cZy p = dy (cZ p) := rfl
lemma sFt (p) : Sp 6 0 (cFt p) := (sF p).dt
lemma eFt (p) : cFt p = dt (cF p) := rfl
lemma sFtt (p) : Sp 6 0 (cFtt p) := (sFt p).dt
lemma eFtt (p) : cFtt p = dt (cFt p) := rfl
lemma sBt (p) : Sp 11 0 (cBt p) := (sB p).dt
lemma eBt (p) : cBt p = dt (cB p) := rfl
lemma evPD (p : ℕ) (t y : ℝ) : ev (PD p) t y = 1-t^2*y^2 := by
  have hn1 : Rp 0 0 (n1 p) t y _ := (rmon 0 0 (vn1 p) t y (by decide))
  --> hn1 : Rp 0 0 (n1 p) t y (vn1 p * (t ^ 0 * y ^ 0))
  have hn2 : Rp 2 0 (n2 p) t y _ := (rmon 2 0 (vn2 p) t y (by decide))
  --> hn2 : Rp 2 0 (n2 p) t y (vn2 p * (t ^ 2 * y ^ 0))
  have hn3 : Rp 0 2 (n3 p) t y _ := (rmon 0 2 (vn3 p) t y (by decide))
  --> hn3 : Rp 0 2 (n3 p) t y (vn3 p * (t ^ 0 * y ^ 2))
  have hn4 : Rp 2 2 (n4 p) t y _ := (Rp.mul hn2 hn3 2 2 (by decide))
  --> hn4 : Rp 2 2 (n4 p) t y (vn2 p * (t ^ 2 * y ^ 0) * (vn3 p * (t ^ 0 * y ^ 2)))
  have hn5 : Rp 2 2 (n5 p) t y _ := (Rp.sub hn1 hn4 2 2 (by decide))
  --> hn5 : Rp 2 2 (n5 p) t y (vn1 p * (t ^ 0 * y ^ 0) - vn2 p * (t ^ 2 * y ^ 0) * (vn3 p * (t ^ 0 * y ^ 2)))
  refine hn5.2.trans ?_
  --> ⊢ vn1 p * (t ^ 0 * y ^ 0) - vn2 p * (t ^ 2 * y ^ 0) * (vn3 p * (t ^ 0 * y ^ 2)) = 1 - t ^ 2 * y ^ 2
  simp only [vn1,vn2,vn3,DT,NT,DR,NR,eUt,eVy,eZt,eZy] <;> ring
lemma evPP (p : ℕ) (t y : ℝ) : ev (PP p) t y = DT (cU p) (cV p) t y-NT (cU p) (cV p) t y/pk p+fl p*(DR sig (cZ p) t y-NR (cZ p) t y/ps p*(1-t^2*y^2))+2*t*(qa p*(1-t*y)+qb p*(1+t*y))+pe p*(1-t^2*y^2) := by
  have hn6 : Rp 0 0 (n6 p) t y _ := (rmon 0 0 (vn6 p) t y (by decide))
  have hn7 : Rp 1 0 (n7 p) t y _ := (rmon 1 0 (vn7 p) t y (by decide))
  have hn8 : Rp 1 0 (n8 p) t y _ := (Rp.mul hn6 hn7 1 0 (by decide))
  have hn9 : Rp 17 4 (n9 p) t y _ := (Rp.mul hn8 ((sU p).rp t y) 17 4 (by decide))
  have hn10 : Rp 0 0 (n10 p) t y _ := (rmon 0 0 (vn10 p) t y (by decide))
  have hn11 : Rp 2 0 (n11 p) t y _ := (rmon 2 0 (vn11 p) t y (by decide))
  have hn12 : Rp 2 0 (n12 p) t y _ := (Rp.mul hn10 hn11 2 0 (by decide))
  have hn13 : Rp 0 0 (n13 p) t y _ := (rmon 0 0 (vn13 p) t y (by decide))
  have hn14 : Rp 2 0 (n14 p) t y _ := (Rp.sub hn13 hn11 2 0 (by decide))
  have hn15 : Rp 4 0 (n15 p) t y _ := (Rp.mul hn12 hn14 4 0 (by decide))
  have hn16 : Rp 20 4 (n16 p) t y _ := (Rp.mul hn15 ((sUt p).rp t y) 20 4 (by decide))
  have hn17 : Rp 20 4 (n17 p) t y _ := (Rp.sub hn9 hn16 20 4 (by decide))
  have hn18 : Rp 2 0 (n18 p) t y _ := (Rp.mul hn6 hn11 2 0 (by decide))
  have hn19 : Rp 0 1 (n19 p) t y _ := (rmon 0 1 (vn19 p) t y (by decide))
  have hn20 : Rp 2 1 (n20 p) t y _ := (Rp.mul hn18 hn19 2 1 (by decide))
  have hn21 : Rp 18 5 (n21 p) t y _ := (Rp.mul hn20 ((sV p).rp t y) 18 5 (by decide))
  have hn22 : Rp 20 5 (n22 p) t y _ := (Rp.sub hn17 hn21 20 5 (by decide))
  have hn23 : Rp 0 2 (n23 p) t y _ := (rmon 0 2 (vn23 p) t y (by decide))
  have hn24 : Rp 0 2 (n24 p) t y _ := (Rp.sub hn13 hn23 0 2 (by decide))
  have hn25 : Rp 2 2 (n25 p) t y _ := (Rp.mul hn12 hn24 2 2 (by decide))
  have hn26 : Rp 18 6 (n26 p) t y _ := (Rp.mul hn25 ((sVy p).rp t y) 18 6 (by decide))
  have hn27 : Rp 20 6 (n27 p) t y _ := (Rp.add hn22 hn26 20 6 (by decide))
  have hn28 : Rp 0 0 (n28 p) t y _ := (rmon 0 0 (vn28 p) t y (by decide))
  have hn29 : Rp 18 4 (n29 p) t y _ := (Rp.mul hn14 ((sU p).rp t y) 18 4 (by decide))
  have hn30 : Rp 34 8 (n30 p) t y _ := (Rp.mul hn29 ((sU p).rp t y) 34 8 (by decide))
  have hn31 : Rp 2 2 (n31 p) t y _ := (Rp.mul hn11 hn24 2 2 (by decide))
  have hn32 : Rp 18 6 (n32 p) t y _ := (Rp.mul hn31 ((sV p).rp t y) 18 6 (by decide))
  have hn33 : Rp 34 10 (n33 p) t y _ := (Rp.mul hn32 ((sV p).rp t y) 34 10 (by decide))
  have hn34 : Rp 34 10 (n34 p) t y _ := (Rp.add hn30 hn33 34 10 (by decide))
  have hn35 : Rp 34 10 (n35 p) t y _ := (Rp.mul hn28 hn34 34 10 (by decide))
  have hn36 : Rp 34 10 (n36 p) t y _ := (Rp.sub hn27 hn35 34 10 (by decide))
  have hn37 : Rp 0 0 (n37 p) t y _ := (rmon 0 0 (vn37 p) t y (by decide))
  have hn38 : Rp 2 2 (n38 p) t y _ := (Rp.mul hn11 hn23 2 2 (by decide))
  have hn39 : Rp 2 2 (n39 p) t y _ := (Rp.sub hn13 hn38 2 2 (by decide))
  have hn40 : Rp 18 6 (n40 p) t y _ := (Rp.mul hn39 ((sZ p).rp t y) 18 6 (by decide))
  have hn41 : Rp 0 0 (n41 p) t y _ := (rmon 0 0 (vn41 p) t y (by decide))
  have hn42 : Rp 1 0 (n42 p) t y _ := (Rp.mul hn41 hn7 1 0 (by decide))
  have hn43 : Rp 1 1 (n43 p) t y _ := (Rp.add hn42 hn19 1 1 (by decide))
  have hn44 : Rp 0 0 (n44 p) t y _ := (rmon 0 0 (vn44 p) t y (by decide))
  have hn45 : Rp 2 2 (n45 p) t y _ := (Rp.mul hn14 hn24 2 2 (by decide))
  have hn46 : Rp 2 2 (n46 p) t y _ := (Rp.mul hn44 hn45 2 2 (by decide))
  have hn47 : Rp 18 6 (n47 p) t y _ := (Rp.mul hn46 ((sZ p).rp t y) 18 6 (by decide))
  have hn48 : Rp 18 6 (n48 p) t y _ := (Rp.sub hn43 hn47 18 6 (by decide))
  have hn49 : Rp 36 12 (n49 p) t y _ := (Rp.mul hn40 hn48 36 12 (by decide))
  have hn50 : Rp 0 0 (n50 p) t y _ := (rmon 0 0 (vn50 p) t y (by decide))
  have hn51 : Rp 2 2 (n51 p) t y _ := (Rp.mul hn50 hn45 2 2 (by decide))
  have hn52 : Rp 17 4 (n52 p) t y _ := (Rp.mul hn7 ((sZt p).rp t y) 17 4 (by decide))
  have hn53 : Rp 17 4 (n53 p) t y _ := (Rp.add ((sZ p).rp t y) hn52 17 4 (by decide))
  have hn54 : Rp 18 4 (n54 p) t y _ := (Rp.mul hn53 hn7 18 4 (by decide))
  have hn55 : Rp 1 1 (n55 p) t y _ := (rmon 1 1 (vn55 p) t y (by decide))
  have hn56 : Rp 1 1 (n56 p) t y _ := (Rp.add hn41 hn55 1 1 (by decide))
  have hn57 : Rp 19 5 (n57 p) t y _ := (Rp.mul hn54 hn56 19 5 (by decide))
  have hn58 : Rp 1 1 (n58 p) t y _ := (Rp.mul hn41 hn55 1 1 (by decide))
  have hn59 : Rp 1 1 (n59 p) t y _ := (Rp.add hn13 hn58 1 1 (by decide))
  have hn60 : Rp 17 5 (n60 p) t y _ := (Rp.mul ((sZy p).rp t y) hn59 17 5 (by decide))
  have hn61 : Rp 19 5 (n61 p) t y _ := (Rp.add hn57 hn60 19 5 (by decide))
  have hn62 : Rp 21 7 (n62 p) t y _ := (Rp.mul hn51 hn61 21 7 (by decide))
  have hn63 : Rp 36 12 (n63 p) t y _ := (Rp.sub hn49 hn62 36 12 (by decide))
  … (15 more lines like those above)
  have hn79 : Rp 36 12 (n79 p) t y _ := (Rp.add hn76 hn78 36 12 (by decide))
  refine hn79.2.trans ?_
  simp only [vn6,vn7,vn10,vn11,vn13,vn19,vn23,vn28,vn37,vn41,vn44,vn50,vn55,vn66,vn68,vn71,vn77,DT,NT,DR,NR,eUt,eVy,eZt,eZy] <;> ring
lemma evRA (p : ℕ) (t y : ℝ) : ev (RA p) t y = ev (cF p) t y := by
  refine ((sF p).rp t y).2.trans ?_
  --> ⊢ ev (cF p) t y = ev (cF p) t y
  simp only [DT,NT,DR,NR,eUt,eVy,eZt,eZy] <;> ring
lemma evRB (p : ℕ) (t y : ℝ) : ev (RB p) t y = (1-t)*(1-t)*(1-t)*ev (cF p) t y-(gam p*RR*RR)*t*t := by
  have hn80 : Rp 0 0 (n80 p) t y _ := (rmon 0 0 (vn80 p) t y (by decide))
  --> hn80 : Rp 0 0 (n80 p) t y (vn80 p * (t ^ 0 * y ^ 0))
  have hn81 : Rp 1 0 (n81 p) t y _ := (rmon 1 0 (vn81 p) t y (by decide))
  --> hn81 : Rp 1 0 (n81 p) t y (vn81 p * (t ^ 1 * y ^ 0))
  have hn82 : Rp 1 0 (n82 p) t y _ := (Rp.sub hn80 hn81 1 0 (by decide))
  --> hn82 : Rp 1 0 (n82 p) t y (vn80 p * (t ^ 0 * y ^ 0) - vn81 p * (t ^ 1 * y ^ 0))
  have hn83 : Rp 2 0 (n83 p) t y _ := (Rp.mul hn82 hn82 2 0 (by decide))
  --> hn83 : Rp 2 0 (n83 p) t y ((vn80 p * (t ^ 0 * y ^ 0) - vn81 p * (t ^ 1 * y ^ 0)) * (vn80 p * (t ^ 0 * y ^ 0) - vn81 p * (t ^ 1 * y ^ 0)))
  have hn84 : Rp 3 0 (n84 p) t y _ := (Rp.mul hn83 hn82 3 0 (by decide))
  --> hn84 : Rp 3 0 (n84 p) t y ((vn80 p * (t ^ 0 * y ^ 0) - vn81 p * (t ^ 1 * y ^ 0)) * (vn80 p * (t ^ 0 * y ^ 0) - vn81 p * (t ^ 1 * y ^ 0)) * (vn80 p * (t ^ 0 * y ^ 0) - vn81 p * (t ^ 1 * y ^ 0)))
  have hn85 : Rp 9 0 (n85 p) t y _ := (Rp.mul hn84 ((sF p).rp t y) 9 0 (by decide))
  --> hn85 : Rp 9 0 (n85 p) t y ((vn80 p * (t ^ 0 * y ^ 0) - vn81 p * (t ^ 1 * y ^ 0)) * (vn80 p * (t ^ 0 * y ^ 0) - vn81 p * (t ^ 1 * y ^ 0)) * (vn80 p * (t ^ 0 * y ^ 0) - vn81 p * (t ^ 1 * y ^ 0)) * ev (cF p) t y)
  have hn86 : Rp 0 0 (n86 p) t y _ := (rmon 0 0 (vn86 p) t y (by decide))
  --> hn86 : Rp 0 0 (n86 p) t y (vn86 p * (t ^ 0 * y ^ 0))
  have hn87 : Rp 1 0 (n87 p) t y _ := (Rp.mul hn86 hn81 1 0 (by decide))
  --> hn87 : Rp 1 0 (n87 p) t y (vn86 p * (t ^ 0 * y ^ 0) * (vn81 p * (t ^ 1 * y ^ 0)))
  have hn88 : Rp 2 0 (n88 p) t y _ := (Rp.mul hn87 hn81 2 0 (by decide))
  --> hn88 : Rp 2 0 (n88 p) t y (vn86 p * (t ^ 0 * y ^ 0) * (vn81 p * (t ^ 1 * y ^ 0)) * (vn81 p * (t ^ 1 * y ^ 0)))
  have hn89 : Rp 9 0 (n89 p) t y _ := (Rp.sub hn85 hn88 9 0 (by decide))
  --> hn89 : Rp 9 0 (n89 p) t y ((vn80 p * (t ^ 0 * y ^ 0) - vn81 p * (t ^ 1 * y ^ 0)) * (vn80 p * (t ^ 0 * y ^ 0) - vn81 p * (t ^ 1 * y ^ 0)) * (vn80 p * (t ^ 0 * y ^ 0) - vn81 p * (t ^ 1 * y ^ 0)) * ev (cF p) t y - vn86 p * (t ^ 0 * y ^ 0) * (vn81 p * (t ^ 1 * y ^ 0)) * (vn81 p * (t ^ 1 * y ^ 0)))
  refine hn89.2.trans ?_
  --> ⊢ (vn80 p * (t ^ 0 * y ^ 0) - vn81 p * (t ^ 1 * y ^ 0)) * (vn80 p * (t ^ 0 * y ^ 0) - vn81 p * (t ^ 1 * y ^ 0)) * (vn80 p * (t ^ 0 * y ^ 0) - vn81 p * (t ^ 1 * y ^ 0)) * ev (cF p) t y - vn86 p * (t ^ 0 * y ^ 0) * (vn81 p * (t ^ 1 * y ^ 0)) * (vn81 p * (t ^ 1 * y ^ 0)) = …
  simp only [vn80,vn81,vn86,DT,NT,DR,NR,eUt,eVy,eZt,eZy] <;> ring
lemma evRC (p : ℕ) (t y : ℝ) : ev (RC p) t y = ev (cB p) t y-(2*kap/RR)*((1-t)*ev (cFt p) t y-3*ev (cF p) t y) := by
  have hn90 : Rp 0 0 (n90 p) t y _ := (rmon 0 0 (vn90 p) t y (by decide))
  --> hn90 : Rp 0 0 (n90 p) t y (vn90 p * (t ^ 0 * y ^ 0))
  have hn91 : Rp 0 0 (n91 p) t y _ := (rmon 0 0 (vn91 p) t y (by decide))
  --> hn91 : Rp 0 0 (n91 p) t y (vn91 p * (t ^ 0 * y ^ 0))
  have hn92 : Rp 1 0 (n92 p) t y _ := (rmon 1 0 (vn92 p) t y (by decide))
  --> hn92 : Rp 1 0 (n92 p) t y (vn92 p * (t ^ 1 * y ^ 0))
  have hn93 : Rp 1 0 (n93 p) t y _ := (Rp.sub hn91 hn92 1 0 (by decide))
  --> hn93 : Rp 1 0 (n93 p) t y (vn91 p * (t ^ 0 * y ^ 0) - vn92 p * (t ^ 1 * y ^ 0))
  have hn94 : Rp 7 0 (n94 p) t y _ := (Rp.mul hn93 ((sFt p).rp t y) 7 0 (by decide))
  --> hn94 : Rp 7 0 (n94 p) t y ((vn91 p * (t ^ 0 * y ^ 0) - vn92 p * (t ^ 1 * y ^ 0)) * ev (cFt p) t y)
  have hn95 : Rp 0 0 (n95 p) t y _ := (rmon 0 0 (vn95 p) t y (by decide))
  --> hn95 : Rp 0 0 (n95 p) t y (vn95 p * (t ^ 0 * y ^ 0))
  have hn96 : Rp 6 0 (n96 p) t y _ := (Rp.mul hn95 ((sF p).rp t y) 6 0 (by decide))
  --> hn96 : Rp 6 0 (n96 p) t y (vn95 p * (t ^ 0 * y ^ 0) * ev (cF p) t y)
  have hn97 : Rp 7 0 (n97 p) t y _ := (Rp.sub hn94 hn96 7 0 (by decide))
  --> hn97 : Rp 7 0 (n97 p) t y ((vn91 p * (t ^ 0 * y ^ 0) - vn92 p * (t ^ 1 * y ^ 0)) * ev (cFt p) t y - vn95 p * (t ^ 0 * y ^ 0) * ev (cF p) t y)
  have hn98 : Rp 7 0 (n98 p) t y _ := (Rp.mul hn90 hn97 7 0 (by decide))
  --> hn98 : Rp 7 0 (n98 p) t y (vn90 p * (t ^ 0 * y ^ 0) * ((vn91 p * (t ^ 0 * y ^ 0) - vn92 p * (t ^ 1 * y ^ 0)) * ev (cFt p) t y - vn95 p * (t ^ 0 * y ^ 0) * ev (cF p) t y))
  have hn99 : Rp 11 0 (n99 p) t y _ := (Rp.sub ((sB p).rp t y) hn98 11 0 (by decide))
  --> hn99 : Rp 11 0 (n99 p) t y (ev (cB p) t y - vn90 p * (t ^ 0 * y ^ 0) * ((vn91 p * (t ^ 0 * y ^ 0) - vn92 p * (t ^ 1 * y ^ 0)) * ev (cFt p) t y - vn95 p * (t ^ 0 * y ^ 0) * ev (cF p) t y))
  refine hn99.2.trans ?_
  --> ⊢ ev (cB p) t y - vn90 p * (t ^ 0 * y ^ 0) * ((vn91 p * (t ^ 0 * y ^ 0) - vn92 p * (t ^ 1 * y ^ 0)) * ev (cFt p) t y - vn95 p * (t ^ 0 * y ^ 0) * ev (cF p) t y) = …
  simp only [vn90,vn91,vn92,vn95,DT,NT,DR,NR,eUt,eVy,eZt,eZy] <;> ring
lemma evRD (p : ℕ) (t y : ℝ) : ev (RD p) t y = ev (cF p) t y*(0.5*((1-t)*(1-t)*ev (cB p) t y+t*(1-t)*((1-t)*ev (cBt p) t y-2*ev (cB p) t y)-(kap/RR)*t*(1-t)*(6*ev (cF p) t y-6*(1-t)*ev (cFt p) t y+(1-t)*(1-t)*ev (cFtt p) t y))-(1-t)*(1-t)*(1-t)*ev (cF p) t y*(((EU+epsH/kH p)*RR)*t+(1+2*pe p+pe (330+p)))+(HH p*RR*RR)*t*t)-(RR/(4*kap))*t*(1-t)*ev (cB p) t y*ev (cB p) t y := by
  have hn100 : Rp 0 0 (n100 p) t y _ := (rmon 0 0 (vn100 p) t y (by decide))
  --> hn100 : Rp 0 0 (n100 p) t y (vn100 p * (t ^ 0 * y ^ 0))
  have hn101 : Rp 0 0 (n101 p) t y _ := (rmon 0 0 (vn101 p) t y (by decide))
  --> hn101 : Rp 0 0 (n101 p) t y (vn101 p * (t ^ 0 * y ^ 0))
  have hn102 : Rp 1 0 (n102 p) t y _ := (rmon 1 0 (vn102 p) t y (by decide))
  --> hn102 : Rp 1 0 (n102 p) t y (vn102 p * (t ^ 1 * y ^ 0))
  have hn103 : Rp 1 0 (n103 p) t y _ := (Rp.sub hn101 hn102 1 0 (by decide))
  --> hn103 : Rp 1 0 (n103 p) t y (vn101 p * (t ^ 0 * y ^ 0) - vn102 p * (t ^ 1 * y ^ 0))
  have hn104 : Rp 2 0 (n104 p) t y _ := (Rp.mul hn103 hn103 2 0 (by decide))
  --> hn104 : Rp 2 0 (n104 p) t y ((vn101 p * (t ^ 0 * y ^ 0) - vn102 p * (t ^ 1 * y ^ 0)) * (vn101 p * (t ^ 0 * y ^ 0) - vn102 p * (t ^ 1 * y ^ 0)))
  have hn105 : Rp 13 0 (n105 p) t y _ := (Rp.mul hn104 ((sB p).rp t y) 13 0 (by decide))
  --> hn105 : Rp 13 0 (n105 p) t y ((vn101 p * (t ^ 0 * y ^ 0) - vn102 p * (t ^ 1 * y ^ 0)) * (vn101 p * (t ^ 0 * y ^ 0) - vn102 p * (t ^ 1 * y ^ 0)) * ev (cB p) t y)
  have hn106 : Rp 2 0 (n106 p) t y _ := (Rp.mul hn102 hn103 2 0 (by decide))
  --> hn106 : Rp 2 0 (n106 p) t y (vn102 p * (t ^ 1 * y ^ 0) * (vn101 p * (t ^ 0 * y ^ 0) - vn102 p * (t ^ 1 * y ^ 0)))
  have hn107 : Rp 12 0 (n107 p) t y _ := (Rp.mul hn103 ((sBt p).rp t y) 12 0 (by decide))
  --> hn107 : Rp 12 0 (n107 p) t y ((vn101 p * (t ^ 0 * y ^ 0) - vn102 p * (t ^ 1 * y ^ 0)) * ev (cBt p) t y)
  have hn108 : Rp 0 0 (n108 p) t y _ := (rmon 0 0 (vn108 p) t y (by decide))
  --> hn108 : Rp 0 0 (n108 p) t y (vn108 p * (t ^ 0 * y ^ 0))
  have hn109 : Rp 11 0 (n109 p) t y _ := (Rp.mul hn108 ((sB p).rp t y) 11 0 (by decide))
  --> hn109 : Rp 11 0 (n109 p) t y (vn108 p * (t ^ 0 * y ^ 0) * ev (cB p) t y)
  have hn110 : Rp 12 0 (n110 p) t y _ := (Rp.sub hn107 hn109 12 0 (by decide))
  --> hn110 : Rp 12 0 (n110 p) t y ((vn101 p * (t ^ 0 * y ^ 0) - vn102 p * (t ^ 1 * y ^ 0)) * ev (cBt p) t y - vn108 p * (t ^ 0 * y ^ 0) * ev (cB p) t y)
  have hn111 : Rp 14 0 (n111 p) t y _ := (Rp.mul hn106 hn110 14 0 (by decide))
  --> hn111 : Rp 14 0 (n111 p) t y (vn102 p * (t ^ 1 * y ^ 0) * (vn101 p * (t ^ 0 * y ^ 0) - vn102 p * (t ^ 1 * y ^ 0)) * ((vn101 p * (t ^ 0 * y ^ 0) - vn102 p * (t ^ 1 * y ^ 0)) * ev (cBt p) t y - vn108 p * (t ^ 0 * y ^ 0) * ev (cB p) t y))
  have hn112 : Rp 14 0 (n112 p) t y _ := (Rp.add hn105 hn111 14 0 (by decide))
  --> hn112 : Rp 14 0 (n112 p) t y ((vn101 p * (t ^ 0 * y ^ 0) - vn102 p * (t ^ 1 * y ^ 0)) * (vn101 p * (t ^ 0 * y ^ 0) - vn102 p * (t ^ 1 * y ^ 0)) * ev (cB p) t y + vn102 p * (t ^ 1 * y ^ 0) * (vn101 p * (t ^ 0 * y ^ 0) - vn102 p * (t ^ 1 * y ^ 0)) * ((vn101 p * (t ^ 0 * y ^ 0) - vn102 p * (t ^ 1 * y ^ 0)) * ev (cBt p) t y - vn108 p * (t ^ 0 * y ^ 0) * ev (cB p) t y))
  have hn113 : Rp 0 0 (n113 p) t y _ := (rmon 0 0 (vn113 p) t y (by decide))
  --> hn113 : Rp 0 0 (n113 p) t y (vn113 p * (t ^ 0 * y ^ 0))
  have hn114 : Rp 1 0 (n114 p) t y _ := (Rp.mul hn113 hn102 1 0 (by decide))
  --> hn114 : Rp 1 0 (n114 p) t y (vn113 p * (t ^ 0 * y ^ 0) * (vn102 p * (t ^ 1 * y ^ 0)))
  have hn115 : Rp 2 0 (n115 p) t y _ := (Rp.mul hn114 hn103 2 0 (by decide))
  --> hn115 : Rp 2 0 (n115 p) t y (vn113 p * (t ^ 0 * y ^ 0) * (vn102 p * (t ^ 1 * y ^ 0)) * (vn101 p * (t ^ 0 * y ^ 0) - vn102 p * (t ^ 1 * y ^ 0)))
  have hn116 : Rp 0 0 (n116 p) t y _ := (rmon 0 0 (vn116 p) t y (by decide))
  --> hn116 : Rp 0 0 (n116 p) t y (vn116 p * (t ^ 0 * y ^ 0))
  have hn117 : Rp 6 0 (n117 p) t y _ := (Rp.mul hn116 ((sF p).rp t y) 6 0 (by decide))
  --> hn117 : Rp 6 0 (n117 p) t y (vn116 p * (t ^ 0 * y ^ 0) * ev (cF p) t y)
  have hn118 : Rp 1 0 (n118 p) t y _ := (Rp.mul hn116 hn103 1 0 (by decide))
  --> hn118 : Rp 1 0 (n118 p) t y (vn116 p * (t ^ 0 * y ^ 0) * (vn101 p * (t ^ 0 * y ^ 0) - vn102 p * (t ^ 1 * y ^ 0)))
  have hn119 : Rp 7 0 (n119 p) t y _ := (Rp.mul hn118 ((sFt p).rp t y) 7 0 (by decide))
  --> hn119 : Rp 7 0 (n119 p) t y (vn116 p * (t ^ 0 * y ^ 0) * (vn101 p * (t ^ 0 * y ^ 0) - vn102 p * (t ^ 1 * y ^ 0)) * ev (cFt p) t y)
  have hn120 : Rp 7 0 (n120 p) t y _ := (Rp.sub hn117 hn119 7 0 (by decide))
  --> hn120 : Rp 7 0 (n120 p) t y (vn116 p * (t ^ 0 * y ^ 0) * ev (cF p) t y - vn116 p * (t ^ 0 * y ^ 0) * (vn101 p * (t ^ 0 * y ^ 0) - vn102 p * (t ^ 1 * y ^ 0)) * ev (cFt p) t y)
  have hn121 : Rp 8 0 (n121 p) t y _ := (Rp.mul hn104 ((sFtt p).rp t y) 8 0 (by decide))
  --> hn121 : Rp 8 0 (n121 p) t y ((vn101 p * (t ^ 0 * y ^ 0) - vn102 p * (t ^ 1 * y ^ 0)) * (vn101 p * (t ^ 0 * y ^ 0) - vn102 p * (t ^ 1 * y ^ 0)) * ev (cFtt p) t y)
  have hn122 : Rp 8 0 (n122 p) t y _ := (Rp.add hn120 hn121 8 0 (by decide))
  --> hn122 : Rp 8 0 (n122 p) t y (vn116 p * (t ^ 0 * y ^ 0) * ev (cF p) t y - vn116 p * (t ^ 0 * y ^ 0) * (vn101 p * (t ^ 0 * y ^ 0) - vn102 p * (t ^ 1 * y ^ 0)) * ev (cFt p) t y + (vn101 p * (t ^ 0 * y ^ 0) - vn102 p * (t ^ 1 * y ^ 0)) * (vn101 p * (t ^ 0 * y ^ 0) - vn102 p * (t ^ 1 * y ^ 0)) * ev (cFtt p) t y)
  have hn123 : Rp 10 0 (n123 p) t y _ := (Rp.mul hn115 hn122 10 0 (by decide))
  --> hn123 : Rp 10 0 (n123 p) t y (vn113 p * (t ^ 0 * y ^ 0) * (vn102 p * (t ^ 1 * y ^ 0)) * (vn101 p * (t ^ 0 * y ^ 0) - vn102 p * (t ^ 1 * y ^ 0)) * (vn116 p * (t ^ 0 * y ^ 0) * ev (cF p) t y - vn116 p * (t ^ 0 * y ^ 0) * (vn101 p * (t ^ 0 * y ^ 0) - vn102 p * (t ^ 1 * y ^ 0)) * ev (cFt p) t y + (vn101 p * (t ^ 0 * y ^ 0) - vn102 p * (t ^ 1 * y ^ 0)) * (vn101 p * (t ^ 0 * y ^ 0) - vn102 p * (t ^ 1 * y ^ 0)) * ev (cFtt p) t y))
  have hn124 : Rp 14 0 (n124 p) t y _ := (Rp.sub hn112 hn123 14 0 (by decide))
  have hn125 : Rp 14 0 (n125 p) t y _ := (Rp.mul hn100 hn124 14 0 (by decide))
  have hn126 : Rp 3 0 (n126 p) t y _ := (Rp.mul hn104 hn103 3 0 (by decide))
  --> hn126 : Rp 3 0 (n126 p) t y ((vn101 p * (t ^ 0 * y ^ 0) - vn102 p * (t ^ 1 * y ^ 0)) * (vn101 p * (t ^ 0 * y ^ 0) - vn102 p * (t ^ 1 * y ^ 0)) * (vn101 p * (t ^ 0 * y ^ 0) - vn102 p * (t ^ 1 * y ^ 0)))
  have hn127 : Rp 9 0 (n127 p) t y _ := (Rp.mul hn126 ((sF p).rp t y) 9 0 (by decide))
  --> hn127 : Rp 9 0 (n127 p) t y ((vn101 p * (t ^ 0 * y ^ 0) - vn102 p * (t ^ 1 * y ^ 0)) * (vn101 p * (t ^ 0 * y ^ 0) - vn102 p * (t ^ 1 * y ^ 0)) * (vn101 p * (t ^ 0 * y ^ 0) - vn102 p * (t ^ 1 * y ^ 0)) * ev (cF p) t y)
  have hn128 : Rp 0 0 (n128 p) t y _ := (rmon 0 0 (vn128 p) t y (by decide))
  --> hn128 : Rp 0 0 (n128 p) t y (vn128 p * (t ^ 0 * y ^ 0))
  have hn129 : Rp 1 0 (n129 p) t y _ := (Rp.mul hn128 hn102 1 0 (by decide))
  --> hn129 : Rp 1 0 (n129 p) t y (vn128 p * (t ^ 0 * y ^ 0) * (vn102 p * (t ^ 1 * y ^ 0)))
  have hn130 : Rp 0 0 (n130 p) t y _ := (rmon 0 0 (vn130 p) t y (by decide))
  --> hn130 : Rp 0 0 (n130 p) t y (vn130 p * (t ^ 0 * y ^ 0))
  have hn131 : Rp 1 0 (n131 p) t y _ := (Rp.add hn129 hn130 1 0 (by decide))
  --> hn131 : Rp 1 0 (n131 p) t y (vn128 p * (t ^ 0 * y ^ 0) * (vn102 p * (t ^ 1 * y ^ 0)) + vn130 p * (t ^ 0 * y ^ 0))
  have hn132 : Rp 10 0 (n132 p) t y _ := (Rp.mul hn127 hn131 10 0 (by decide))
  --> hn132 : Rp 10 0 (n132 p) t y ((vn101 p * (t ^ 0 * y ^ 0) - vn102 p * (t ^ 1 * y ^ 0)) * (vn101 p * (t ^ 0 * y ^ 0) - vn102 p * (t ^ 1 * y ^ 0)) * (vn101 p * (t ^ 0 * y ^ 0) - vn102 p * (t ^ 1 * y ^ 0)) * ev (cF p) t y * (vn128 p * (t ^ 0 * y ^ 0) * (vn102 p * (t ^ 1 * y ^ 0)) + vn130 p * (t ^ 0 * y ^ 0)))
  have hn133 : Rp 14 0 (n133 p) t y _ := (Rp.sub hn125 hn132 14 0 (by decide))
  have hn134 : Rp 0 0 (n134 p) t y _ := (rmon 0 0 (vn134 p) t y (by decide))
  --> hn134 : Rp 0 0 (n134 p) t y (vn134 p * (t ^ 0 * y ^ 0))
  have hn135 : Rp 1 0 (n135 p) t y _ := (Rp.mul hn134 hn102 1 0 (by decide))
  --> hn135 : Rp 1 0 (n135 p) t y (vn134 p * (t ^ 0 * y ^ 0) * (vn102 p * (t ^ 1 * y ^ 0)))
  have hn136 : Rp 2 0 (n136 p) t y _ := (Rp.mul hn135 hn102 2 0 (by decide))
  --> hn136 : Rp 2 0 (n136 p) t y (vn134 p * (t ^ 0 * y ^ 0) * (vn102 p * (t ^ 1 * y ^ 0)) * (vn102 p * (t ^ 1 * y ^ 0)))
  have hn137 : Rp 14 0 (n137 p) t y _ := (Rp.add hn133 hn136 14 0 (by decide))
  have hn138 : Rp 20 0 (n138 p) t y _ := (Rp.mul ((sF p).rp t y) hn137 20 0 (by decide))
  have hn139 : Rp 0 0 (n139 p) t y _ := (rmon 0 0 (vn139 p) t y (by decide))
  --> hn139 : Rp 0 0 (n139 p) t y (vn139 p * (t ^ 0 * y ^ 0))
  have hn140 : Rp 1 0 (n140 p) t y _ := (Rp.mul hn139 hn102 1 0 (by decide))
  --> hn140 : Rp 1 0 (n140 p) t y (vn139 p * (t ^ 0 * y ^ 0) * (vn102 p * (t ^ 1 * y ^ 0)))
  have hn141 : Rp 2 0 (n141 p) t y _ := (Rp.mul hn140 hn103 2 0 (by decide))
  --> hn141 : Rp 2 0 (n141 p) t y (vn139 p * (t ^ 0 * y ^ 0) * (vn102 p * (t ^ 1 * y ^ 0)) * (vn101 p * (t ^ 0 * y ^ 0) - vn102 p * (t ^ 1 * y ^ 0)))
  have hn142 : Rp 13 0 (n142 p) t y _ := (Rp.mul hn141 ((sB p).rp t y) 13 0 (by decide))
  --> hn142 : Rp 13 0 (n142 p) t y (vn139 p * (t ^ 0 * y ^ 0) * (vn102 p * (t ^ 1 * y ^ 0)) * (vn101 p * (t ^ 0 * y ^ 0) - vn102 p * (t ^ 1 * y ^ 0)) * ev (cB p) t y)
  have hn143 : Rp 24 0 (n143 p) t y _ := (Rp.mul hn142 ((sB p).rp t y) 24 0 (by decide))
  --> hn143 : Rp 24 0 (n143 p) t y (vn139 p * (t ^ 0 * y ^ 0) * (vn102 p * (t ^ 1 * y ^ 0)) * (vn101 p * (t ^ 0 * y ^ 0) - vn102 p * (t ^ 1 * y ^ 0)) * ev (cB p) t y * ev (cB p) t y)
  have hn144 : Rp 24 0 (n144 p) t y _ := (Rp.sub hn138 hn143 24 0 (by decide))
  refine hn144.2.trans ?_
  simp only [vn100,vn101,vn102,vn108,vn113,vn116,vn128,vn130,vn134,vn139,DT,NT,DR,NR,eUt,eVy,eZt,eZy] <;> ring
end W
end

-- Module Up
def Up.Facts : Prop :=
  (∀ «p» : ℕ, «p» < (540 : ℕ) → ((∀ «i» : ℕ, «i» < (5 : ℕ) → (∀ «j» : ℕ, «j» < (5 : ℕ) → ((Numerics.«ga» «p» «i» «j») = (Numerics.«ga» «p» «j» «i»)))) ∧ (Numerics.psd (5 : ℕ) fun «i» «j» : ℕ => ((Numerics.«ga» «p» «i» «j») - (if («i» = «j») then (0.001 : ℝ) else (0 : ℝ)))))) ∧
  ((∑ «p» ∈ Finset.range (540 : ℕ), (∑ «q» ∈ Finset.range (540 : ℕ), (((Numerics.«gc» «p») * (Numerics.«gel» «p» «q»)) * (Numerics.«gc» «q»)))) < (0 : ℝ)) ∧
  True
section
namespace W
open QM Numerics QM.ECG Finset
lemma allowed (ψ) : particles.Allowed ψ := …  -- left out, as it's much like another proof
lemma reg : Regular particles := Mild.regular (by simp only [particles,moving,List.map_nil,List.sum_nil]; fun_prop) (fun i => by fin_cases i <;> norm_num [particles,moving]) (sector_labels _ _)
lemma adm {ψ : Config 5 → ℝ} (t : Trial ψ) : Admits particles.Allowed ψ := ⟨_,t.approximates,fun _ => allowed _⟩
lemma avgV {K : Matrix (Fin 5) (Fin 5) ℝ} (h : K.PosDef) : avg K (points 5 fun _ _ => 0) particles.potential=∑ i : Fin 5, ∑ j : Fin 5, if j.1 < i.1 then gq i*gq j*qm_avg_inv (K i i-K i j-K j i+K j j) 0 else 0 := by
  have q (i : Fin 5) : ![-1,-1,1,1,1] i=gq i := by fin_cases i <;> simp [gq]
  simp only [particles,moving,List.map_nil,List.sum_nil,nuclearRepulsion,add_zero,q]
  --> ⊢ (avg K (points 5 fun x x_1 => 0) fun x => ∑ x_1, ∑ x_2 < x_1, gq ↑x_1 * gq ↑x_2 / ‖x x_1 - x x_2‖) = …
  rw [avg_sum h _ fun _ _ => by fun_prop]
  --> ⊢ (∑ i, avg K (points 5 fun x x_1 => 0) fun x => ∑ x_1 < i, gq ↑i * gq ↑x_1 / ‖x i - x x_1‖) = …
  refine sum_congr rfl fun i _ => ?_
  --> i : Fin 5;  x✝ : i ∈ univ  ⊢ (avg K (points 5 fun x x_1 => 0) …) = …
  rw [avg_sum h _ fun _ _ => by fun_prop,←sum_filter]
  --> ⊢ (∑ i_1 < i, avg K (points 5 fun x x_1 => 0) fun x => gq ↑i * gq ↑i_1 / ‖x i - x i_1‖) = ∑ a with ↑a < ↑i, gq ↑i * gq ↑a * qm_avg_inv (K i i - K i a - K a i + K a a) 0
  refine sum_congr (by ext; simp) fun j k => ?_
  --> j : Fin 5;  k : j ∈ {a | ↑a < ↑i}
  --> ⊢ (avg K (points 5 fun x x_1 => 0) fun x => gq ↑i * gq ↑j / ‖x i - x j‖) = gq ↑i * gq ↑j * qm_avg_inv (K i i - K i j - K j i + K j j) 0
  rw [avg_pair h _ _ (ne_of_gt (by simpa using k))]; /-> ⊢ gq ↑i * gq ↑j * qm_avg_inv (K i i - K i j - K j i + K j j) (‖points 5 (fun x x_1 => 0) i - points 5 (fun x x_1 => 0) j‖ ^ 2) = … -/ simp [points]
noncomputable def gg (p : ℕ) := ECG.gauss (square 5 (ga p)) (points 5 fun _ _ => 0)
lemma gele {p q} (a : (square 5 (ga p)).PosDef) (b : (square 5 (ga q)).PosDef) : gel p q=form particles (gg p) (gg q)-EU*∫ x, gg p x*gg q x := by
  obtain ⟨k,c,o,t⟩ := of_tables a b (fun _ _ => 0) (fun _ _ => 0) _ _ (fun _ _ => 0) rfl rfl (by simp)
  --> k : (square 5 (ga p) + square 5 (ga q))⁻¹ = square 5 (eliminate (fun i j => ga p i j + ga q i j) 5)
  --> c : centre (square 5 (ga p)) (square 5 (ga q)) (points 5 fun x x_1 => 0) (points 5 fun x x_1 => 0) = points 5 fun x x_1 => 0
  --> o : overlap (square 5 (ga p)) (square 5 (ga q)) (points 5 fun x x_1 => 0) (points 5 fun x x_1 => 0) = Real.exp (∑ i ∈ range 5, ∑ k ∈ range 3, (0 - 0) * ∑ j ∈ range 5, ga p i j * (0 - 0)) * √(Real.pi ^ 5 / ∏ k ∈ range 5, eliminate (fun i j => ga p i j + ga q i j) k k k) ^ 3
  --> t : ∀ (i : Fin 5), kineticRatio (square 5 (ga p)) (square 5 (ga q)) (points 5 fun x x_1 => 0) (points 5 fun x x_1 => 0) i = 3 * ∑ j ∈ range 5, ga p (↑i) j * ∑ l ∈ range 5, eliminate (fun i j => ga p i j + ga q i j) 5 j l * ga q (↑i) l - 2 * ∑ k ∈ range 3, (∑ j ∈ range 5, ga p (↑i) j * (0 - 0)) ^ 2
  have m (i : Fin 5) : particles.mass i=gm i := by fin_cases i <;> simp [gm,particles,moving]
  unfold gg
  --> ⊢ gel p q = form particles (gauss (square 5 (ga p)) (points 5 fun x x_1 => 0)) (gauss (square 5 (ga q)) (points 5 fun x x_1 => 0)) - EU * ∫ (x : Config 5), gauss (square 5 (ga p)) (points 5 fun x x_1 => 0) x * gauss (square 5 (ga q)) (points 5 fun x x_1 => 0) x
  rw [form_gauss reg.weight a b,integral_gauss_mul a b,c,avgV (a.add b).inv,k,mul_comm EU,←mul_sub,o]
  simp only [t,m,sub_self,mul_zero,sum_const_zero,zero_pow two_ne_zero,sub_zero,prod_range_succ,prod_range_zero,one_mul]
  unfold gel
  extract_lets A0 A1 A2 A3 A4 A5
  --> A0 A1 A2 A3 A4 A5 : ℕ → ℕ → ℝ  ⊢ (long)
  have e : eliminate (fun i j => ga p i j+ga q i j) 5=A5 := rfl
  rw [e]; clear_value A5
  simp only [sum_range,square,Matrix.of_apply]
  simp only [Real.exp_zero,one_mul]; rfl
lemma upper (h : Up.Facts) : particles.groundEnergy<EU := by
  have P (p) (k : p ∈ range 540) := posDef_square (by norm_num) (h.1 p (mem_range.1 k)).1 (h.1 p (mem_range.1 k)).2
  --> P : ∀ p ∈ range 540, (square 5 (ga p)).PosDef
  have T (p) (k : p ∈ range 540) : Trial (gg p) := ECG.trial_gauss (P p k) _
  refine reg.groundEnergy_lt (φ:=fun x => ∑ p ∈ range 540, gc p*gg p x) (adm (by apply Trial.sum; exact fun p k => (T p k).const_mul _)) ?_
  --> ⊢ (particles.energy fun x => ∑ p ∈ range 540, gc p * gg p x) < EU * ∫ (x : Config 5), (∑ p ∈ range 540, gc p * gg p x) ^ 2
  simp only [sq]
  --> ⊢ … < EU * ∫ (x : Config 5), (∑ p ∈ range 540, gc p * gg p x) * ∑ p ∈ range 540, gc p * gg p x
  rw [←form_self,form_sum_sum reg.weight _ _ _ _ T T,integral_sum_mul_sum _ _ _ _ fun p k q l => ((T p k).mul_tempered (T q l).tempered).integrable,←sub_neg]
  --> ⊢ ∑ i ∈ range 540, ∑ j ∈ range 540, gc i * form particles (gg i) (gg j) * gc j - EU * ∑ i ∈ range 540, ∑ j ∈ range 540, (gc i * ∫ (x : Config 5), gg i x * gg j x) * gc j < 0
  refine lt_of_eq_of_lt ?_ h.2.1
  --> ⊢ … = ∑ p ∈ range 540, ∑ q ∈ range 540, gc p * gel p q * gc q
  simp only [mul_sum,←sum_sub_distrib]
  --> ⊢ ∑ x ∈ range 540, ∑ x_1 ∈ range 540, (gc x * form particles (gg x) (gg x_1) * gc x_1 - EU * ((gc x * ∫ (x_2 : Config 5), gg x x_2 * gg x_1 x_2) * gc x_1)) = …
  exact sum_congr rfl fun p k => sum_congr rfl fun q l => by rw [gele (P p k) (P q l)]; /-> p : ℕ;  k : p ∈ range 540;  q : ℕ;  l : q ∈ range 540  ⊢ gc p * form particles (gg p) (gg q) * gc q - EU * ((gc p * ∫ (x : Config 5), gg p x * gg q x) * gc q) = gc p * (form particles (gg p) (gg q) - EU * ∫ (x : Config 5), gg p x * gg q x) * gc q -/ ring
end W
end

-- Module Dv
section
noncomputable section
namespace W
open QM Filter Topology
abbrev X := Config 5
def Off (x : X) := ∀ i j, i≠j → x i≠x j
def ds (i j : Fin 5) (x : X) := ‖x i-x j‖
def uv (i j : Fin 5) (x : X) : Space := (ds i j x)⁻¹ • (x i-x j)
variable {f g ψ J K : X → ℝ} {i j : Fin 5} {x v : X} {A B : X → X} {c : Fin 5 → ℝ}
lemma Off.pos (h : Off x) (k : i≠j) : 0<ds i j x := norm_pos_iff.2 (sub_ne_zero.2 (h i j k))
lemma aeo {p : X → Prop} (h : ∀ x, Off x → p x) : ∀ᵐ x, p x := ae_distinct.mono h
structure Nice (f : X → ℝ) : Prop where
  s : Slow f
  d : ∀ x, Off x → DifferentiableAt ℝ f x
  w : ∀ v, Weight (pd v f)
lemma wcongr (h : Weight f) (e : ∀ x, Off x → g x=f x) : Weight g :=
  h.imp fun n k => k.congr (aeo fun x o => by simp only [e x o])
lemma line' {t : ℝ} (h : DifferentiableAt ℝ f (x+t•v)) : HasDerivAt (fun t : ℝ => f (x+t•v)) (pd v f (x+t•v)) t := …  -- left out, as it's much like another proof
lemma line (h : DifferentiableAt ℝ f x) (v : X) : HasDerivAt (fun t : ℝ => f (x+t•v)) (pd v f x) 0 := by
  simpa using line' (t:=0) (v:=v) (x:=x) (f:=f) (by simpa using h)
lemma pdiv (h : DifferentiableAt ℝ f x) (k : DifferentiableAt ℝ g x) (z : g x≠0) : pd v (fun x => f x/g x) x=(pd v f x-f x/g x*pd v g x)/g x := by
  refine pd_of_line (by simp only [div_eq_mul_inv]; exact h.mul (k.inv z)) (((line h v).fun_div (line k v) (by simpa using z)).congr_deriv ?_)
  --> ⊢ (pd v f x * g (x + 0 • v) - f (x + 0 • v) * pd v g x) / g (x + 0 • v) ^ 2 = …
  simp only [zero_smul,add_zero]; /-> ⊢ (pd v f x * g x - f x * pd v g x) / g x ^ 2 = (pd v f x - f x / g x * pd v g x) / g x -/ field_simp
lemma Nice.of (h : Tempered f) (d : ∀ x, Off x → DifferentiableAt ℝ f x) : Nice f := ⟨h.slow,d,fun v => by fun_prop⟩
lemma Nice.const (a : ℝ) : Nice fun _ => a := .of (by fun_prop) fun _ _ => by fun_prop
lemma Nice.add (h : Nice f) (k : Nice g) : Nice fun x => f x+g x :=
  ⟨h.s.add k.s,fun x o => (h.d x o).add (k.d x o),fun v => wcongr ((h.w v).add (k.w v)) fun x o => pd_add (h.d x o) (k.d x o)⟩
lemma Nice.mul (h : Nice f) (k : Nice g) : Nice fun x => f x*g x :=
  ⟨h.s.mul k.s,fun x o => (h.d x o).mul (k.d x o),fun v => wcongr (((h.w v).mul_slow k.s).add ((k.w v).mul_slow h.s)) fun x o => by rw [pd_mul (h.d x o) (k.d x o)]; /-> ⊢ pd v f x * g x + f x * pd v g x = pd v f x * g x + pd v g x * f x -/ ring⟩
lemma Nice.pow (h : Nice f) (n : ℕ) : Nice fun x => f x^n := …  -- left out, as it's much like another proof
lemma Nice.sum {f : ℕ → X → ℝ} (h : ∀ i, Nice (f i)) (n : ℕ) : Nice fun x => ∑ i ∈ Finset.range n, f i x := by
  induction n with
  --> ⊢ Nice fun x => ∑ i ∈ Finset.range 0, f i x
  | zero => simpa using Nice.const 0
  --> k : Nice fun x => ∑ i ∈ Finset.range n, f i x  ⊢ Nice fun x => ∑ i ∈ Finset.range (n + 1), f i x
  | succ n k => simpa only [Finset.sum_range_succ] using k.add (h n)
lemma Nice.ev (h : Nice f) (k : Nice g) (c) : Nice fun x => ev c (f x) (g x) :=
  .sum (fun i => .sum (fun j => (Nice.const _).mul ((h.pow i).mul (k.pow j))) _) _
lemma Nice.quot (n : i≠j) (h : Tempered f) (k : Tempered g) (d : ∀ x, Off x → DifferentiableAt ℝ f x ∧ DifferentiableAt ℝ g x) (a : ∀ x, |f x|≤g x) (b : ∀ x, ds i j x≤g x) : Nice fun x => f x/g x := by
  have S (f : X → ℝ) (h : Tempered f) (a : ∀ x, |f x|≤g x) : Slow fun x => f x/g x := .of_bounded (h.measurable.div k.measurable) 1 fun x => by
    --> h✝ : Tempered f✝;  d : ∀ (x : X), Off x → DifferentiableAt ℝ f✝ x ∧ DifferentiableAt ℝ g x
    --> a✝ : ∀ (x : X), |f✝ x| ≤ g x;  x : X  ⊢ |f x / g x| ≤ 1
    rw [abs_div]; /-> ⊢ |f x| / |g x| ≤ 1 -/ exact div_le_one_of_le₀ ((a x).trans (le_abs_self _)) (abs_nonneg _)
  have z (x) (o : Off x) := ((o.pos n).trans_le (b x)).ne'
  --> z : ∀ (x : X), Off x → g x ≠ 0
  refine ⟨S f h a,fun x o => by simp only [div_eq_mul_inv]; exact (d x o).1.mul ((d x o).2.inv (z x o)),fun v => ?_⟩
  --> v : X  ⊢ Weight (pd v fun x => f x / g x)
  have w : Weight fun x : X => 1/ds i j x := by unfold ds; /-> ⊢ Weight fun x => 1 / ‖x i - x j‖ -/ fun_prop (disch := assumption)
  have p : Slow (pd v f) := by fun_prop
  have q : Slow (pd v g) := by fun_prop
  refine wcongr ((w.mul_slow (S (ds i j) (by unfold ds; fun_prop) fun x => (abs_norm _).trans_le (b x))).mul_slow (p.sub ((S f h a).mul q))) fun x o => ?_
  --> x : X;  o : Off x
  --> ⊢ pd v (fun x => f x / g x) x = 1 / ds i j x * (ds i j x / g x) * (pd v f x - f x / g x * pd v g x)
  rw [pdiv (d x o).1 (d x o).2 (z x o)]; have := o.pos n; /-> this : 0 < ds i j x  ⊢ (pd v f x - f x / g x * pd v g x) / g x = 1 / ds i j x * (ds i j x / g x) * (pd v f x - f x / g x * pd v g x) -/ field_simp
lemma nds (n : i≠j) : Nice (ds i j) := .of (by unfold ds; fun_prop) fun x o => DifferentiableAt.norm ℝ (by fun_prop) (sub_ne_zero.2 (o i j n))
lemma pds (o : Off x) (n : i≠j) : pd v (ds i j) x=inner ℝ (uv i j x) (v i-v j) := by
  have a := (line ((nds n).d x o) v).fun_pow 2
  --> a : HasDerivAt (fun i_1 => ds i j (x + i_1 • v) ^ 2) (↑2 * ds i j (x + 0 • v) ^ (2 - 1) * pd v (ds i j) x) 0
  have b := (((hasDerivAt_id' (0:ℝ)).smul_const (v i-v j)).const_add (x i-x j)).norm_sq
  --> b : HasDerivAt (fun x_1 => ‖x i - x j + x_1 • (v i - v j)‖ ^ 2) (2 * inner ℝ (x i - x j + 0 • (v i - v j)) (1 • (v i - v j))) 0
  have e (t : ℝ) : ‖x i-x j+t•(v i-v j)‖=ds i j (x+t•v) := by unfold ds; congr 1; simp only [Pi.add_apply,Pi.smul_apply]; /-> ⊢ x i - x j + t • (v i - v j) = x i + t • v i - (x j + t • v j) -/ module
  simp only [e] at b
  --> b : HasDerivAt (fun x_1 => ds i j (x + x_1 • v) ^ 2) … 0
  have h := a.unique b
  --> h : ↑2 * ds i j (x + 0 • v) ^ (2 - 1) * pd v (ds i j) x = 2 * inner ℝ (x i - x j + 0 • (v i - v j)) (1 • (v i - v j))
  have := o.pos n
  --> this : 0 < ds i j x
  norm_num at h
  --> h : 2 * ds i j x * pd v (ds i j) x = 2 * inner ℝ (x i - x j) (v i - v j)
  rw [uv,real_inner_smul_left]; field_simp; /-> ⊢ pd v (ds i j) x * ds i j x = inner ℝ (x i - x j) (v i - v j) -/ linarith
def Good (F F' : ℝ → ℝ) := (∀ r, 0≤r → HasDerivAt F (F' r) r) ∧ ∃ C, ∀ r, 0≤r → |F' r|≤C
lemma Good.temp {F F'} (h : Good F F') (i j) : Tempered fun x => F (ds i j x) := by
  obtain ⟨C,k⟩ := h.2
  --> C : ℝ;  k : ∀ (r : ℝ), 0 ≤ r → |F' r| ≤ C
  have l : LipschitzOnWith ‖C‖₊ F (Set.Ici 0) := (convex_Ici 0).lipschitzOnWith_of_nnnorm_hasDerivWithin_le (fun r p => (h.1 r p).hasDerivWithinAt) fun r p => show |F' r|≤|C| from (k r p).trans (le_abs_self _)
  have m : LipschitzWith _ (ds i j) := lipschitzWith_one_norm.comp ((LipschitzWith.eval (α:=fun _ : Fin 5 => Space) i).sub (LipschitzWith.eval j))
  --> m : LipschitzWith (1 * (1 + 1)) (ds i j)
  exact .of_lipschitz (lipschitzOnWith_univ.1 (l.comp m.lipschitzOnWith fun x _ => norm_nonneg _))
lemma Good.nice {F F'} (h : Good F F') (n : i≠j) : Nice fun x => F (ds i j x) :=
  .of (h.temp i j) fun x o => (h.1 (ds i j x) (norm_nonneg _)).differentiableAt.comp x ((nds n).d x o)
lemma Good.pd {F F'} (h : Good F F') (n : i≠j) (o : Off x) : pd v (fun x => F (ds i j x)) x=F' (ds i j x)*pd v (ds i j) x := pd_comp (h.1 _ (norm_nonneg _)) ((nds n).d x o)
def Null (f : X → ℝ) := Integrable f ∧ ∫ x, f x=0
lemma Null.congr (h : Null f) (e : ∀ x, Off x → f x=g x) : Null g := ⟨h.1.congr (aeo e),(integral_congr_ae (aeo e)).symm.trans h.2⟩
lemma Null.add (h : Null f) (k : Null g) : Null fun x => f x+g x := ⟨h.1.add k.1,by rw [integral_add h.1 k.1,h.2,k.2,add_zero]⟩
lemma Null.sub (h : Null f) (k : Null g) : Null fun x => f x-g x := ⟨h.1.sub k.1,by rw [integral_sub h.1 k.1,h.2,k.2,sub_zero]⟩
def Dv (A : X → X) (J : X → ℝ) := ∀ f, Nice f → Null fun x => f x*J x+pd (A x) f x
lemma Dv.null (h : Dv A J) : Null J := (h _ (.const 1)).congr fun x _ => by simp [pd]
lemma Dv.add (h : Dv A J) (k : Dv B K) : Dv (fun x => A x+B x) fun x => J x+K x := fun f n => ((h f n).add (k f n)).congr fun x _ => by simp only [pd,map_add]; /-> ⊢ f x * J x + (fderiv ℝ f x) (A x) + (f x * K x + (fderiv ℝ f x) (B x)) = f x * (J x + K x) + ((fderiv ℝ f x) (A x) + (fderiv ℝ f x) (B x)) -/ ring
def Tan (i j : Fin 5) (A : X → X) := ∀ x, Off x → pd (A x) (ds i j) x=0
lemma Dv.cut (h : Dv A J) (n : i≠j) (t : Tan i j A) (hf : Nice f) (a : ℝ) : Null fun x => if ds i j x≤a then f x*J x+pd (A x) f x else 0 := by
  rcases le_or_gt a 0 with ha|ha
  --> ha : a ≤ 0
  · exact Null.congr (f:=fun _ => 0) ⟨by simp,by simp⟩ fun x o => (if_neg (by linarith [o.pos n])).symm
  --> ha : 0 < a
  let b (m : ℕ) : ContDiffBump (0:ℝ) := ⟨a,a+1/(m+1),ha,lt_add_of_pos_right _ (by positivity)⟩
  have G (m) : Good (b m) (deriv (b m)) := by
    have d : ContDiff ℝ 1 (b m) := (b m).contDiff (n:=1)
    obtain ⟨C,k⟩ := (b m).hasCompactSupport.deriv.exists_bound_of_continuous (d.continuous_deriv le_rfl)
    --> C : ℝ;  k : ∀ (x : ℝ), ‖deriv (↑(b m)) x‖ ≤ C
    exact ⟨fun r _ => (d.differentiable (by simp) r).hasDerivAt,C,fun r _ => k r⟩
  have N (m) : Null fun x => b m (ds i j x)*(f x*J x+pd (A x) f x) := (h _ (((G m).nice n).mul hf)).congr fun x o => by
    --> m : ℕ;  x : X;  o : Off x
    --> ⊢ ↑(b m) (ds i j x) * f x * J x + pd (A x) (fun x => ↑(b m) (ds i j x) * f x) x = ↑(b m) (ds i j x) * (f x * J x + pd (A x) f x)
    rw [pd_mul (((G m).nice n).d x o) (hf.d x o),(G m).pd n o,t x o]; /-> ⊢ ↑(b m) (ds i j x) * f x * J x + (deriv (↑(b m)) (ds i j x) * 0 * f x + ↑(b m) (ds i j x) * pd (A x) f x) = … -/ ring
  refine ⟨((h f hf).1.indicator (measurableSet_le (nds n).s.1 (measurable_const (a:=a)))).congr (aeo fun x _ => by simp [Set.indicator]),?_⟩
  --> ⊢ ∫ (x : X), (fun x => if ds i j x ≤ a then f x * J x + pd (A x) f x else 0) x = 0
  refine tendsto_nhds_unique (tendsto_integral_of_dominated_convergence _ (fun m => (N m).1.1) (h f hf).1.norm (fun m => aeo fun x _ => ?_) (aeo fun x o => ?_)) (by simp only [fun m => (N m).2]; /-> ⊢ Tendsto (fun n => 0) atTop (𝓝 0) -/ exact tendsto_const_nhds)
  --> m : ℕ;  x : X;  x✝ : Off x
  --> ⊢ ‖↑(b m) (ds i j x) * (f x * J x + pd (A x) f x)‖ ≤ ‖f x * J x + pd (A x) f x‖
  · rw [norm_mul,Real.norm_of_nonneg (b m).nonneg]; /-> ⊢ ↑(b m) (ds i j x) * ‖f x * J x + pd (A x) f x‖ ≤ ‖f x * J x + pd (A x) f x‖ -/ exact mul_le_of_le_one_left (norm_nonneg _) (b m).le_one
  --> x : X;  o : Off x
  --> ⊢ Tendsto (fun n => ↑(b n) (ds i j x) * (f x * J x + pd (A x) f x)) atTop (𝓝 (if ds i j x ≤ a then f x * J x + pd (A x) f x else 0))
  · have e : dist (ds i j x) 0=ds i j x := by simp [ds]
    refine tendsto_const_nhds.congr' ?_
    --> ⊢ (fun x_1 => if ds i j x ≤ a then f x * J x + pd (A x) f x else 0) =ᶠ[atTop] fun n => …
    split_ifs with l
    --> l : ds i j x ≤ a
    --> ⊢ (fun x_1 => f x * J x + pd (A x) f x) =ᶠ[atTop] fun n => ↑(b n) (ds i j x) * (f x * J x + pd (A x) f x)
    · exact .of_forall fun m => by simp only [(b m).one_of_mem_closedBall (e.trans_le l),one_mul]
    --> l : ¬ds i j x ≤ a  ⊢ (fun x => 0) =ᶠ[atTop] fun n => ↑(b n) (ds i j x) * (f x * J x + pd (A x) f x)
    · filter_upwards [(tendsto_one_div_add_atTop_nhds_zero_nat (𝕜:=ℝ)).eventually_lt_const (show 0<ds i j x-a by linarith)] with m k
      --> m : ℕ;  k : 1 / (↑m + 1) < ds i j x - a  ⊢ 0 = ↑(b m) (ds i j x) * (f x * J x + pd (A x) f x)
      rw [(b m).zero_of_le_dist (by rw [e]; simp only [b]; linarith),zero_mul]
def ix (d : ℝ) (N : ℕ) (r : ℝ) := min (⌈r/d⌉₊-1) N
lemma ixle (d N r) : ix d N r≤N := min_le_right _ _
lemma ixlo {d r : ℝ} (N) (h : 0<d) (k : 0<r) : ix d N r*d<r := by
  rw [←lt_div_iff₀ h,←Nat.lt_ceil]; have := Nat.ceil_pos.2 (div_pos k h); unfold ix; /-> this : 0 < ⌈r / d⌉₊  ⊢ min (⌈r / d⌉₊ - 1) N < ⌈r / d⌉₊ -/ omega
lemma ixhi {d r : ℝ} {N} (h : 0<d) (k : ix d N r<N) : r≤(ix d N r+1)*d := by
  rw [←div_le_iff₀ h,←Nat.cast_succ,←Nat.ceil_le]; unfold ix at *; /-> k : min (⌈r / d⌉₊ - 1) N < N  ⊢ ⌈r / d⌉₊ ≤ (min (⌈r / d⌉₊ - 1) N).succ -/ omega
lemma Dv.step {A : ℕ → X → X} {J : ℕ → X → ℝ} (h : ∀ m, Dv (A m) (J m)) (n : i≠j) (t : ∀ m, Tan i j (A m)) {d : ℝ} (p : 0<d) (N) : Dv (fun x => A (ix d N (ds i j x)) x) fun x => J (ix d N (ds i j x)) x := by
  induction N with
  --> ⊢ Dv (fun x => A (ix d 0 (ds i j x)) x) fun x => J (ix d 0 (ds i j x)) x
  | zero => simpa [ix] using h 0
  | succ N k =>
    --> k : Dv (fun x => A (ix d N (ds i j x)) x) fun x => J (ix d N (ds i j x)) x
    --> ⊢ Dv (fun x => A (ix d (N + 1) (ds i j x)) x) fun x => J (ix d (N + 1) (ds i j x)) x
    intro f hf
    --> f : X → ℝ;  hf : Nice f
    --> ⊢ Null fun x => f x * (fun x => J (ix d (N + 1) (ds i j x)) x) x + pd (… x) f x
    refine ((k f hf).add ((((h (N+1) f hf).sub ((h _).cut n (t (N+1)) hf ((N+1)*d))).sub (h N f hf)).add ((h _).cut n (t N) hf ((N+1)*d)))).congr fun x _ => ?_
    --> x : X;  x✝ : Off x
    --> ⊢ f x * (fun x => J (ix d N (ds i j x)) x) x + pd ((fun x => A (ix d N (ds i j x)) x) x) f x + ((f x * J (N + 1) x + pd (A (N + 1) x) f x - if ds i j x ≤ (↑N + 1) * d then f x * J (N + 1) x + pd (A (N + 1) x) f x else 0) - (f x * J N x + pd (A N x) f x) + if ds i j x ≤ (↑N + 1) * d then f x * J N x + pd (A N x) f x else 0) = …
    have e : ds i j x≤(N+1)*d ↔ ⌈ds i j x/d⌉₊≤N+1 := by rw [Nat.ceil_le,div_le_iff₀ p]; /-> ⊢ ds i j x ≤ (↑N + 1) * d ↔ ds i j x ≤ ↑(N + 1) * d -/ simp
    simp only [e,ix]; split_ifs with l
    --> l : ⌈ds i j x / d⌉₊ ≤ N + 1
    --> ⊢ f x * J (min (⌈ds i j x / d⌉₊ - 1) N) x + pd (A (min (⌈ds i j x / d⌉₊ - 1) N) x) f x + (… - (f x * J (N + 1) x + pd (A (N + 1) x) f x) - (f x * J N x + pd (A N x) f x) + (f x * J N x + pd (A N x) f x)) = f x * J (min (⌈ds i j x / d⌉₊ - 1) (N + 1)) x + pd (A (min (⌈ds i j x / d⌉₊ - 1) (N + 1)) x) f x
    · rw [min_eq_left (by omega),min_eq_left (by omega)]; /-> ⊢ f x * J (⌈ds i j x / d⌉₊ - 1) x + pd (A (⌈ds i j x / d⌉₊ - 1) x) f x + … = f x * J (⌈ds i j x / d⌉₊ - 1) x + pd (A (⌈ds i j x / d⌉₊ - 1) x) f x -/ ring
    --> l : ¬⌈ds i j x / d⌉₊ ≤ N + 1
    --> ⊢ f x * J (min (⌈ds i j x / d⌉₊ - 1) N) x + pd (A (min (⌈ds i j x / d⌉₊ - 1) N) x) f x + (… - 0 - (f x * J N x + pd (A N x) f x) + 0) = f x * J (min (⌈ds i j x / d⌉₊ - 1) (N + 1)) x + pd (A (min (⌈ds i j x / d⌉₊ - 1) (N + 1)) x) f x
    · rw [min_eq_right (by omega),min_eq_right (by omega)]; /-> ⊢ f x * J N x + pd (A N x) f x + … = f x * J (N + 1) x + pd (A (N + 1) x) f x -/ ring
def dir (c : Fin 5 → ℝ) (y : Space) : X := fun i => c i•y
def gr (c : Fin 5 → ℝ) (f : X → ℝ) (x : X) : Space := WithLp.toLp 2 fun k => ∑ i, c i*pd (unitOf i k) f x
lemma pdir (y) : pd (dir c y) f x=inner ℝ (gr c f x) y := by
  have : dir c y=∑ k, y k•∑ i, c i•unitOf i k := by
    ext i k; /-> i : Fin 5;  k : Fin 3  ⊢ (dir c y i).ofLp k = ((∑ k, y.ofLp k • ∑ i, c i • unitOf i k) i).ofLp k -/ simp [dir,unitOf,unit,Pi.single_apply,Finset.sum_apply,mul_comm]
  rw [this]; /-> ⊢ pd (∑ k, y.ofLp k • ∑ i, c i • unitOf i k) f x = inner ℝ (gr c f x) y -/ simp [pd,gr,PiLp.inner_apply]
lemma pdd (o : Off x) (n : i≠j) (y) : pd (dir c y) (ds i j) x=(c i-c j)*inner ℝ (uv i j x) y := by
  rw [pds o n,dir,dir,←sub_smul,real_inner_smul_right]
lemma uvv (o : Off x) (n : i≠j) : inner ℝ (uv i j x) (uv i j x)=1 := by
  have := o.pos n
  --> this : 0 < ds i j x
  rw [uv,real_inner_smul_left,real_inner_smul_right,real_inner_self_eq_norm_sq,←ds]; /-> ⊢ (ds i j x)⁻¹ * ((ds i j x)⁻¹ * ds i j x ^ 2) = 1 -/ field_simp
def Fl (c : Fin 5 → ℝ) (ψ : X → ℝ) (Y : X → Space) (d : X → ℝ) := Dv (fun x => dir c (ψ x^2•Y x)) fun x => d x*ψ x^2+2*ψ x*inner ℝ (gr c ψ x) (Y x)
lemma Fl.add {Y Z} (h : Fl c ψ Y J) (k : Fl c ψ Z K) : Fl c ψ (fun x => Y x+Z x) fun x => J x+K x := fun f n => ((h f n).add (k f n)).congr fun x _ => by
  --> ⊢ f x * (fun x => J x * ψ x ^ 2 + 2 * ψ x * inner ℝ (gr c ψ x) (Y x)) x + pd ((fun x => dir c (ψ x ^ 2 • Y x)) x) f x + (f x * (fun x => K x * ψ x ^ 2 + 2 * ψ x * inner ℝ (gr c ψ x) (Z x)) x + pd ((fun x => dir c (ψ x ^ 2 • Z x)) x) f x) = f x * (fun x => (fun x => J x + K x) x * ψ x ^ 2 + 2 * ψ x * inner ℝ (gr c ψ x) ((fun x => Y x + Z x) x)) x + pd ((fun x => dir c (ψ x ^ 2 • (fun x => Y x + Z x) x)) x) f x
  simp only [pdir,real_inner_smul_right,inner_add_right]; /-> ⊢ f x * (J x * ψ x ^ 2 + 2 * ψ x * inner ℝ (gr c ψ x) (Y x)) + ψ x ^ 2 * inner ℝ (gr c f x) (Y x) + (f x * (K x * ψ x ^ 2 + 2 * ψ x * inner ℝ (gr c ψ x) (Z x)) + ψ x ^ 2 * inner ℝ (gr c f x) (Z x)) = f x * ((J x + K x) * ψ x ^ 2 + 2 * ψ x * (inner ℝ (gr c ψ x) (Y x) + inner ℝ (gr c ψ x) (Z x))) + ψ x ^ 2 * (inner ℝ (gr c f x) (Y x) + inner ℝ (gr c f x) (Z x)) -/ ring
lemma Fl.congr {Y} (h : Fl c ψ Y J) (e : ∀ x, Off x → J x=K x) : Fl c ψ Y K := fun f n => (h f n).congr fun x o => by simp only [e x o]
lemma Fl.mul {Y} (h : Fl c ψ Y J) (k : Nice g) : Fl c ψ (fun x => g x•Y x) fun x => g x*J x+pd (dir c (Y x)) g x := fun f n => (h _ (n.mul k)).congr fun x o => by
  --> ⊢ f x * g x * (fun x => J x * ψ x ^ 2 + 2 * ψ x * inner ℝ (gr c ψ x) (Y x)) x + pd ((fun x => dir c (ψ x ^ 2 • Y x)) x) (fun x => f x * g x) x = f x * (fun x => (fun x => g x * J x + pd (dir c (Y x)) g x) x * ψ x ^ 2 + 2 * ψ x * inner ℝ (gr c ψ x) ((fun x => g x • Y x) x)) x + pd ((fun x => dir c (ψ x ^ 2 • (fun x => g x • Y x) x)) x) f x
  rw [pd_mul (n.d x o) (k.d x o)]; simp only [pdir,real_inner_smul_right]; /-> ⊢ f x * g x * (J x * ψ x ^ 2 + 2 * ψ x * inner ℝ (gr c ψ x) (Y x)) + (ψ x ^ 2 * inner ℝ (gr c f x) (Y x) * g x + f x * (ψ x ^ 2 * inner ℝ (gr c g x) (Y x))) = f x * ((g x * J x + inner ℝ (gr c g x) (Y x)) * ψ x ^ 2 + 2 * ψ x * (g x * inner ℝ (gr c ψ x) (Y x))) + ψ x ^ 2 * (g x * inner ℝ (gr c f x) (Y x)) -/ ring
lemma Nice.null (h : Nice f) (t : Test g) (v) : Null fun x => f x*pd v g x+pd v f x*g x := by
  have l : ∀ᵐ x : X, ∀ i j, i≠j → ∀ t : ℝ, (x+t•v) i≠(x+t•v) j := by
    refine ae_all_iff.2 fun i => ae_all_iff.2 fun j => ae_all_iff.2 fun n => ?_
    --> i j : Fin 5;  n : i ≠ j  ⊢ ∀ᵐ (a : X), ∀ (t : ℝ), (a + t • v) i ≠ (a + t • v) j
    exact (ae_line_misses ((.proj i : X →L[ℝ] Space)-.proj j) (fun y => ⟨Pi.single i y,by simp [n.symm]⟩) 0 v).mono fun x k t => sub_ne_zero.1 (k t)
  have w : WeakDeriv v f (pd v f) := .of_lines h.s.weight (h.w v) (l.mono fun x k => by
    --> x : X;  k : ∀ (i j : Fin 5), i ≠ j → ∀ (t : ℝ), (x + t • v) i ≠ (x + t • v) j
    --> ⊢ (Continuous fun t => f (x + t • v)) ∧ {t | ¬HasDerivAt (fun t => f (x + t • v)) (pd v f (x + t • v)) t}.Countable
    have d (t : ℝ) := line' (h.d (x+t•v) fun i j n => k i j n t)
    --> d : ∀ (t : ℝ), HasDerivAt (fun t => f (x + t • v)) (pd v f (x + t • v)) t
    exact ⟨continuous_iff_continuousAt.2 fun t => (d t).continuousAt,by simp [d]⟩)
  have a := (h.s.weight.mul_rapid (show Rapid (pd v g) by fun_prop)).integrable
  --> a : Integrable (fun x => f x * pd v g x) volume
  have b := ((h.w v).mul_rapid t.rapid).integrable
  --> b : Integrable (fun x => pd v f x * g x) volume
  exact ⟨a.add b,by rw [integral_add a b,w.by_parts g t]; /-> ⊢ (-∫ (x : X), pd v f x * g x) + ∫ (a : X), pd v f a * g a = 0 -/ ring⟩
lemma Fl.base (c) (t : Test ψ) (n : i≠j) : Fl c ψ (uv i j) fun x => 2*(c i-c j)/ds i j x := by
  intro f hf
  --> f : X → ℝ;  hf : Nice f
  --> ⊢ Null fun x => f x * (fun x => (fun x => 2 * (c i - c j) / ds i j x) x * ψ x ^ 2 + 2 * ψ x * inner ℝ (gr c ψ x) (uv i j x)) x + pd ((fun x => dir c (ψ x ^ 2 • uv i j x)) x) f x
  have q (k : Fin 3) : Nice fun x => (x i k-x j k)/ds i j x := .quot n (by fun_prop) (by unfold ds; fun_prop) (fun x o => ⟨by fun_prop,(nds n).d x o⟩) (fun x => PiLp.norm_apply_le (x i-x j) k) fun _ => le_rfl
  have N (k) := (hf.mul (q k)).null (g:=fun x => ψ x*ψ x) (t.mul_smooth t.smooth) (dir c (unit k))
  --> N : ∀ (k : Fin 3), Null fun x => f x * (((x i).ofLp k - (x j).ofLp k) / ds i j x) * pd (dir c (unit k)) (fun x => ψ x * ψ x) x + pd (dir c (unit k)) (fun x => f x * (((x i).ofLp k - (x j).ofLp k) / ds i j x)) x * (ψ x * ψ x)
  refine (((N 0).add (N 1)).add (N 2)).congr fun x o => ?_
  --> x : X;  o : Off x  ⊢ (long)
  have p := o.pos n
  --> p : 0 < ds i j x  ⊢ (long)
  have a (k) : pd (dir c (unit k)) (fun x => x i k-x j k) x=c i-c j := pd_of_line (by fun_prop) (by
    --> k : Fin 3
    --> ⊢ HasDerivAt (fun t => ((x + t • dir c (unit k)) i).ofLp k - ((x + t • dir c (unit k)) j).ofLp k) (c i - c j) 0
    simpa [dir,unit] using (((hasDerivAt_id' (0:ℝ)).mul_const (c i)).const_add (x i k)).fun_sub (((hasDerivAt_id' (0:ℝ)).mul_const (c j)).const_add (x j k)))
  have u (k) : (x i k-x j k)/ds i j x=uv i j x k := by simp [uv,div_eq_inv_mul]
  have b (k v) := pdiv (v:=v) (f:=fun x => x i k-x j k) (by fun_prop) ((nds n).d x o) p.ne'
  --> b : ∀ (k : Fin 3) (v : X), pd v (fun x => ((x i).ofLp k - (x j).ofLp k) / ds i j x) x = (pd v (fun x => (x i).ofLp k - (x j).ofLp k) x - ((x i).ofLp k - (x j).ofLp k) / ds i j x * pd v (ds i j) x) / ds i j x
  --> ⊢ (long)
  simp only [pd_mul (hf.d x o) ((q _).d x o),pd_mul (t.differentiable x) (t.differentiable x),b,a,pdd o n]
  have e := uvv o n
  --> e : inner ℝ (uv i j x) (uv i j x) = 1  ⊢ (long)
  have iu (y : Space) (k) : inner ℝ y (unit k)=y k := by simp [unit,EuclideanSpace.inner_single_right]
  simp only [u,pdir,iu,real_inner_smul_right]
  simp only [PiLp.inner_apply,Fin.sum_univ_three,RCLike.inner_apply,conj_trivial] at e ⊢
  --> e : (uv i j x).ofLp 0 * (uv i j x).ofLp 0 + (uv i j x).ofLp 1 * (uv i j x).ofLp 1 + (uv i j x).ofLp 2 * (uv i j x).ofLp 2 = 1
  --> ⊢ (long)
  linear_combination (-(c i-c j)*f x*ψ x^2/ds i j x)*e
end W
end
end

-- Module Ge
section
noncomputable section
namespace W
open QM
variable {ψ : X → ℝ} {z i j : Fin 5} {x : X} {c : Fin 5 → ℝ}
def tt (z i j) (x : X) := ds i j x/(ds z i x+ds z j x)
def yy (z i j) (x : X) := (ds z i x-ds z j x)/ds i j x
def dd (z i j) (x : X) := 1-tt z i j x^2*yy z i j x^2
abbrev Tri (z i j : Fin 5) := z≠i ∧ z≠j ∧ i≠j
lemma tr1 (z i j x) : ds i j x≤ds z i x+ds z j x := by simpa only [ds,dist_eq_norm] using dist_triangle_left (x i) (x j) (x z)
lemma tr2 (z i j x) : |ds z i x-ds z j x|≤ds i j x := by simpa only [ds,dist_eq_norm,norm_sub_rev (x z)] using abs_dist_sub_le (x i) (x j) (x z)
lemma ntt (n : Tri z i j) : Nice (tt z i j) := .quot n.2.2 (by unfold ds; fun_prop) (by unfold ds; fun_prop) (fun x o => ⟨(nds n.2.2).d x o,((nds n.1).add (nds n.2.1)).d x o⟩) (fun x => (abs_norm _).trans_le (tr1 z i j x)) (tr1 z i j)
lemma nyy (n : Tri z i j) : Nice (yy z i j) := .quot n.2.2 (by unfold ds; fun_prop) (by unfold ds; fun_prop) (fun x o => ⟨((nds n.1).d x o).sub ((nds n.2.1).d x o),(nds n.2.2).d x o⟩) (tr2 z i j) fun _ => le_rfl
lemma dde (n : Tri z i j) (o : Off x) : dd z i j x=4*ds z i x*ds z j x/(ds z i x+ds z j x)^2 := by
  have := o.pos n.1; have := o.pos n.2.1; have := o.pos n.2.2
  --> this✝¹ : 0 < ds z i x;  this✝ : 0 < ds z j x;  this : 0 < ds i j x
  unfold dd tt yy; field_simp; /-> ⊢ (ds z i x + ds z j x) ^ 2 - (ds z i x - ds z j x) ^ 2 = ds z i x * ds z j x * 4 -/ ring
lemma rng (n : Tri z i j) (o : Off x) : 0<tt z i j x ∧ tt z i j x≤1 ∧ |yy z i j x|≤1 ∧ 0<dd z i j x := by
  have := o.pos n.1; have := o.pos n.2.1; have p := o.pos n.2.2
  --> this✝ : 0 < ds z i x;  this : 0 < ds z j x;  p : 0 < ds i j x
  refine ⟨by unfold tt; positivity,div_le_one_of_le₀ (tr1 ..) (by positivity),?_,by rw [dde n o]; /-> ⊢ 0 < 4 * ds z i x * ds z j x / (ds z i x + ds z j x) ^ 2 -/ positivity⟩
  --> ⊢ |yy z i j x| ≤ 1
  rw [yy,abs_div,abs_of_pos p,div_le_one p]; /-> ⊢ |ds z i x - ds z j x| ≤ ds i j x -/ apply tr2
lemma ips (z i j) (x : X) : inner ℝ (uv z i x) (uv z j x)=(ds z i x^2+ds z j x^2-ds i j x^2)/2/ds z i x/ds z j x ∧
  inner ℝ (uv z i x) (uv i j x)=(ds z j x^2-ds z i x^2-ds i j x^2)/2/ds z i x/ds i j x ∧
  inner ℝ (uv z j x) (uv i j x)=(ds z j x^2-ds z i x^2+ds i j x^2)/2/ds z j x/ds i j x := by
  have e (i j) : ds i j x^2=inner ℝ (x i-x j) (x i-x j) := (real_inner_self_eq_norm_sq _).symm
  simp only [e,uv,real_inner_smul_left,real_inner_smul_right,inner_sub_left,inner_sub_right,real_inner_comm (x z) (x i),real_inner_comm (x z) (x j),real_inner_comm (x i) (x j)]
  refine ⟨?_,?_,?_⟩ <;> ring
lemma pev (n : Tri z i j) (o : Off x) {U} (h : Sp 16 4 U) (v) : pd v (fun x => ev U (tt z i j x) (yy z i j x)) x=ev (dt U) (tt z i j x) (yy z i j x)*pd v (tt z i j) x+ev (dy U) (tt z i j x) (yy z i j x)*pd v (yy z i j) x :=
  pd_of_line (((ntt n).ev (nyy n) U).d x o) (by simpa using h.der (line ((ntt n).d x o) v) (line ((nyy n).d x o) v))
lemma ptt (n : Tri z i j) (o : Off x) (v) : pd v (tt z i j) x=(pd v (ds i j) x-tt z i j x*(pd v (ds z i) x+pd v (ds z j) x))/(ds z i x+ds z j x) := by
  unfold tt; /-> ⊢ pd v (fun x => ds i j x / (ds z i x + ds z j x)) x = (pd v (ds i j) x - ds i j x / (ds z i x + ds z j x) * (pd v (ds z i) x + pd v (ds z j) x)) / (ds z i x + ds z j x) -/ rw [pdiv ((nds n.2.2).d x o) (((nds n.1).add (nds n.2.1)).d x o) (add_pos (o.pos n.1) (o.pos n.2.1)).ne',pd_add ((nds n.1).d x o) ((nds n.2.1).d x o)]
lemma pyy (n : Tri z i j) (o : Off x) (v) : pd v (yy z i j) x=(pd v (ds z i) x-pd v (ds z j) x-yy z i j x*pd v (ds i j) x)/ds i j x := by
  unfold yy; /-> ⊢ pd v (fun x => (ds z i x - ds z j x) / ds i j x) x = (pd v (ds z i) x - pd v (ds z j) x - (ds z i x - ds z j x) / ds i j x * pd v (ds i j) x) / ds i j x -/ rw [pdiv (((nds n.1).d x o).fun_sub ((nds n.2.1).d x o)) ((nds n.2.2).d x o) (o.pos n.2.2).ne',pd_sub ((nds n.1).d x o) ((nds n.2.1).d x o)]
set_option hygiene false in
macro "geo1" : tactic => `(tactic| (
  have := o.pos n.1; have := o.pos n.2.1; have := o.pos n.2.2
  simp only [ptt n o,pyy n o,pdd o n.1,pdd o n.2.1,pdd o n.2.2,inner_add_left,inner_add_right,real_inner_smul_left,real_inner_smul_right,uvv o n.1,uvv o n.2.1,uvv o n.2.2,real_inner_comm (uv z i x) (uv z j x),real_inner_comm (uv z i x) (uv i j x),real_inner_comm (uv z j x) (uv i j x),ips z i j x,dde n o,DT,NT,DR,NR,ci,cj]))
set_option maxHeartbeats 2000000 in
lemma trans (t : Test ψ) (n : Tri z i j) (ci : c i=c z-1) (cj : c j=c z-1) {U V} (u : Sp 16 4 U) (v : Sp 16 4 V) : ∃ Y, Fl c ψ Y (fun x => DT U V (tt z i j x) (yy z i j x)/dd z i j x/ds i j x) ∧ ∀ x, Off x → inner ℝ (Y x) (Y x)=NT U V (tt z i j x) (yy z i j x)/dd z i j x := by
  have a := Fl.base c t n.1
  --> a : Fl c ψ (uv z i) fun x => 2 * (c z - c i) / ds z i x
  have b := Fl.base c t n.2.1
  --> b : Fl c ψ (uv z j) fun x => 2 * (c z - c j) / ds z j x
  refine ⟨_,(((a.add b).mul ((ntt n).ev (nyy n) U)).add ((a.add (b.mul (.const (-1)))).mul ((ntt n).ev (nyy n) V))).congr fun x o => ?_,fun x o => ?_⟩
  --> x : X;  o : Off x
  --> ⊢ ev U (tt z i j x) (yy z i j x) * (2 * (c z - c i) / ds z i x + 2 * (c z - c j) / ds z j x) + pd (dir c (uv z i x + uv z j x)) (fun x => ev U (tt z i j x) (yy z i j x)) x + (ev V (tt z i j x) (yy z i j x) * (2 * (c z - c i) / ds z i x + (-1 * (2 * (c z - c j) / ds z j x) + pd (dir c (uv z j x)) (fun x => -1) x)) + pd (dir c (uv z i x + -1 • uv z j x)) (fun x => ev V (tt z i j x) (yy z i j x)) x) = …
  all_goals
    try simp only [pev n o u,pev n o v,pd_const]
    geo1
    obtain ⟨e,he⟩ : ∃ e : _ → ℝ, ∀ U, ev U (tt z i j x) (yy z i j x)=e U := ⟨_,fun _ => rfl⟩
    simp only [he]; unfold tt yy; field_simp; ring
set_option maxHeartbeats 2000000 in
lemma rot (t : Test ψ) (n : Tri z i j) {σ : ℝ} (ci : c i=c z+(1-σ)/2) (cj : c j=c z-(1+σ)/2) {U} (u : Sp 16 4 U) : ∃ Y, Fl c ψ Y (fun x => DR σ U (tt z i j x) (yy z i j x)/dd z i j x/ds i j x) ∧ (∀ x, Off x → inner ℝ (Y x) (Y x)=NR U (tt z i j x) (yy z i j x)) ∧ ∀ x, Off x → inner ℝ (uv i j x) (Y x)=0 := by
  have a := (Fl.base c t n.1).mul ((Nice.const 1).add ((ntt n).mul (nyy n)))
  --> a : Fl c ψ (fun x => (1 + tt z i j x * yy z i j x) • uv z i x) fun x => (1 + tt z i j x * yy z i j x) * (2 * (c z - c i) / ds z i x) + pd (dir c (uv z i x)) (fun x => 1 + tt z i j x * yy z i j x) x
  have b := (Fl.base c t n.2.2).mul ((ntt n).add (nyy n))
  --> b : Fl c ψ (fun x => (tt z i j x + yy z i j x) • uv i j x) fun x => (tt z i j x + yy z i j x) * (2 * (c i - c j) / ds i j x) + pd (dir c (uv i j x)) (fun x => tt z i j x + yy z i j x) x
  refine ⟨_,(((a.add b).mul (.const (1/2))).mul ((ntt n).ev (nyy n) U)).congr fun x o => ?_,fun x o => ?_,fun x o => ?_⟩
  --> x : X;  o : Off x  ⊢ (long)
  all_goals
    have d1 := (ntt n).d x o
    have d2 := (nyy n).d x o
    try simp only [pev n o u,pd_const,pd_add d1 d2,pd_mul d1 d2,pd_add (differentiableAt_const 1) (d1.fun_mul d2)]
    geo1
    obtain ⟨e,he⟩ : ∃ e : _ → ℝ, ∀ U, ev U (tt z i j x) (yy z i j x)=e U := ⟨_,fun _ => rfl⟩
    simp only [he]; unfold tt yy; field_simp; ring
lemma sqr (g Y : Space) (p : ℝ) {k K : ℝ} (h : 0<k) (l : k≤K) : -(inner ℝ Y Y/k)*p^2≤2*p*inner ℝ g Y+K*‖g‖^2 := by
  grw [←l]
  --> ⊢ -(inner ℝ Y Y / k) * p ^ 2 ≤ 2 * p * inner ℝ g Y + k * ‖g‖ ^ 2
  have := div_nonneg (real_inner_self_nonneg (x:=k•g+p•Y)) h.le
  --> this : 0 ≤ inner ℝ (k • g + p • Y) (k • g + p • Y) / k
  simp only [inner_add_left,inner_add_right,real_inner_smul_left,real_inner_smul_right,real_inner_comm g Y] at this
  --> this : 0 ≤ (k * (k * inner ℝ g g) + k * (p * inner ℝ g Y) + (p * (k * inner ℝ g Y) + p * (p * inner ℝ Y Y))) / k
  rw [←sub_nonneg,←real_inner_self_eq_norm_sq]; refine this.trans_eq ?_; field_simp; /-> ⊢ k * (k * inner ℝ g g + p * inner ℝ g Y) + p * (k * inner ℝ g Y + p * inner ℝ Y Y) = k * (p * inner ℝ g Y * 2 + k * inner ℝ g g) - -(p ^ 2 * inner ℝ Y Y) -/ ring
lemma transJ (c : Fin 5 → ℝ) (t : Test ψ) (n : Tri z i j) (ci : c i=c z-1) (cj : c j=c z-1) {U V} (u : Sp 16 4 U) (v : Sp 16 4 V) : ∃ A J, Dv A J ∧ (∀ a b, a≠b → c a=c b → Tan a b A) ∧ ∀ x, Off x → ∀ k K, 0<k → k*ds i j x≤K → (DT U V (tt z i j x) (yy z i j x)-NT U V (tt z i j x) (yy z i j x)/k)/dd z i j x/ds i j x*ψ x^2≤J x+K*‖gr c ψ x‖^2 := by
  obtain ⟨Y,a,b⟩ := trans t n ci cj u v
  --> Y : X → Space;  a : Fl c ψ Y fun x => DT U V (tt z i j x) (yy z i j x) / dd z i j x / ds i j x
  --> b : ∀ (x : X), Off x → inner ℝ (Y x) (Y x) = NT U V (tt z i j x) (yy z i j x) / dd z i j x
  refine ⟨_,_,a,fun a b n e x o => by simp [pdd o n,e],fun x o k K p l => ?_⟩
  --> x : X;  o : Off x;  k K : ℝ;  p : 0 < k;  l : k * ds i j x ≤ K
  --> ⊢ … ≤ (fun x => DT U V (tt z i j x) (yy z i j x) / dd z i j x / ds i j x) x * ψ x ^ 2 + 2 * ψ x * inner ℝ (gr c ψ x) (Y x) + K * ‖gr c ψ x‖ ^ 2
  have := sqr (gr c ψ x) (Y x) (ψ x) (mul_pos p (o.pos n.2.2)) l
  --> this : -(inner ℝ (Y x) (Y x) / (k * ds i j x)) * ψ x ^ 2 ≤ 2 * ψ x * inner ℝ (gr c ψ x) (Y x) + K * ‖gr c ψ x‖ ^ 2
  rw [b x o] at this; /-> this : -(NT U V (tt z i j x) (yy z i j x) / dd z i j x / (k * ds i j x)) * ψ x ^ 2 ≤ … -/ linear_combination this
lemma rotJ (c : Fin 5 → ℝ) (t : Test ψ) (n : Tri z i j) (σ : ℝ) (ci : c i=c z+(1-σ)/2) (cj : c j=c z-(1+σ)/2) {U} (u : Sp 16 4 U) : ∃ A J, Dv A J ∧ Tan i j A ∧ ∀ x, Off x → ∀ k K, 0<k → k*ds i j x≤K → (DR σ U (tt z i j x) (yy z i j x)/dd z i j x-NR U (tt z i j x) (yy z i j x)/k)/ds i j x*ψ x^2≤J x+K*(‖gr c ψ x‖^2-inner ℝ (gr c ψ x) (uv i j x)^2) := by
  obtain ⟨Y,a,b,d⟩ := rot t n ci cj u
  --> Y : X → Space;  a : Fl c ψ Y fun x => DR σ U (tt z i j x) (yy z i j x) / dd z i j x / ds i j x
  --> b : ∀ (x : X), Off x → inner ℝ (Y x) (Y x) = NR U (tt z i j x) (yy z i j x)
  --> d : ∀ (x : X), Off x → inner ℝ (uv i j x) (Y x) = 0
  refine ⟨_,_,a,fun x o => by simp [pdd o n.2.2,real_inner_smul_right,d x o],fun x o k K p l => ?_⟩
  --> x : X;  o : Off x;  k K : ℝ;  p : 0 < k;  l : k * ds i j x ≤ K
  --> ⊢ … ≤ (fun x => DR σ U (tt z i j x) (yy z i j x) / dd z i j x / ds i j x) x * ψ x ^ 2 + 2 * ψ x * inner ℝ (gr c ψ x) (Y x) + …
  have := sqr (gr c ψ x-inner ℝ (gr c ψ x) (uv i j x)•uv i j x) (Y x) (ψ x) (mul_pos p (o.pos n.2.2)) l
  --> this : -(inner ℝ (Y x) (Y x) / (k * ds i j x)) * ψ x ^ 2 ≤ 2 * ψ x * inner ℝ (gr c ψ x - inner ℝ (gr c ψ x) (uv i j x) • uv i j x) (Y x) + K * ‖gr c ψ x - inner ℝ (gr c ψ x) (uv i j x) • uv i j x‖ ^ 2
  simp only [←real_inner_self_eq_norm_sq,inner_sub_left,inner_sub_right,real_inner_smul_left,real_inner_smul_right,b x o,d x o,uvv o n.2.2,real_inner_comm (gr c ψ x) (uv i j x)] at this ⊢
  --> this : -(NR U (tt z i j x) (yy z i j x) / (k * ds i j x)) * ψ x ^ 2 ≤ 2 * ψ x * (inner ℝ (gr c ψ x) (Y x) - inner ℝ (gr c ψ x) (uv i j x) * 0) + K * (inner ℝ (gr c ψ x) (gr c ψ x) - inner ℝ (gr c ψ x) (uv i j x) * inner ℝ (gr c ψ x) (uv i j x) - (inner ℝ (gr c ψ x) (uv i j x) * inner ℝ (gr c ψ x) (uv i j x) - inner ℝ (gr c ψ x) (uv i j x) * (inner ℝ (gr c ψ x) (uv i j x) * 1)))
  --> ⊢ … ≤ … * ψ x ^ 2 + 2 * ψ x * inner ℝ (gr c ψ x) (Y x) + K * (inner ℝ (gr c ψ x) (gr c ψ x) - inner ℝ (gr c ψ x) (uv i j x) ^ 2)
  linear_combination this
lemma coul (n : Tri z i j) (o : Off x) (p q : ℝ) : p/ds z i x+q/ds z j x=2*tt z i j x*(p*(1-tt z i j x*yy z i j x)+q*(1+tt z i j x*yy z i j x))/dd z i j x/ds i j x := by
  have := o.pos n.1; have := o.pos n.2.1; have := o.pos n.2.2
  --> this✝¹ : 0 < ds z i x;  this✝ : 0 < ds z j x;  this : 0 < ds i j x
  rw [dde n o]; unfold tt yy; field_simp; /-> ⊢ (p * ds z j x + ds z i x * q) * 4 = 2 * (p * (ds z i x + ds z j x - (ds z i x - ds z j x)) + q * (ds z i x + ds z j x + (ds z i x - ds z j x))) -/ ring
end W
end
end

-- Module Ct
section
noncomputable section
namespace W
open QM Numerics
variable {ψ : X → ℝ} {z i j : Fin 5} {x : X}
lemma kp : 0<kap := by norm_num [kap]
lemma Rpos : 0<RR := by norm_num [RR,kap]
lemma dpos : 0<RR/330 := by linarith [Rpos]
def cell (r : ℝ) := ix (RR/330) 330 r
lemma cert (h : Ce.Facts) {p} (hp : p<NP) (n : Tri z i j) (o : Off x) : ∃ a<192, ∃ b<64, tt z i j x ∈ Set.Icc (tg a) (tg (a+1)) ∧ yy z i j x ∈ Set.Icc (yg b) (yg (b+1)) ∧
 (wb p a b-pe p)/ds i j x≤(DT (cU p) (cV p) (tt z i j x) (yy z i j x)-NT (cU p) (cV p) (tt z i j x) (yy z i j x)/pk p)/dd z i j x/ds i j x+fl p*((DR sig (cZ p) (tt z i j x) (yy z i j x)/dd z i j x-NR (cZ p) (tt z i j x) (yy z i j x)/ps p)/ds i j x)+(qa p/ds z i x+qb p/ds z j x) := by
  obtain ⟨t0,t1,y1,d⟩ := rng n o
  --> t0 : 0 < tt z i j x;  t1 : tt z i j x ≤ 1;  y1 : |yy z i j x| ≤ 1;  d : 0 < dd z i j x
  obtain ⟨a,ha,A⟩ := cover (t:=tt z i j x) tg 191 (by simpa [tg] using t0.le) (by simpa [tg] using t1)
  --> a : ℕ;  ha : a < 191 + 1;  A : tt z i j x ∈ Set.Icc (tg a) (tg (a + 1))
  obtain ⟨b,hb,B⟩ := cover (t:=yy z i j x) yg 63 (by norm_num [yg,(abs_le.1 y1).1]) (by norm_num [yg,(abs_le.1 y1).2])
  --> b : ℕ;  hb : b < 63 + 1;  B : yy z i j x ∈ Set.Icc (yg b) (yg (b + 1))
  refine ⟨a,ha,b,hb,A,B,?_⟩
  --> ⊢ (wb p a b - pe p) / ds i j x ≤ (DT (cU p) (cV p) (tt z i j x) (yy z i j x) - NT (cU p) (cV p) (tt z i j x) (yy z i j x) / pk p) / dd z i j x / ds i j x + fl p * ((DR sig (cZ p) (tt z i j x) (yy z i j x) / dd z i j x - NR (cZ p) (tt z i j x) (yy z i j x) / ps p) / ds i j x) + (qa p / ds z i x + qb p / ds z j x)
  obtain ⟨-,-,-,-,-,-,-,-,-,-,-,h⟩ := h
  --> h : (∀ p < NP, ∀ a < 192, ∀ b < 64, ∑ i ∈ Finset.range 3, ∑ j ∈ Finset.range 13, |shPP p a b i j - wb p a b * shPD 0 a b i j| + tlPP p a + |wb p a b| * tlPD 0 a < 2 * (shPP p a b 0 0 - wb p a b * shPD 0 a b 0 0)) ∧ True
  have k := box (PP p) (PD 0) (wb p a b) A B y1 (h.1 p hp a ha b hb)
  --> k : wb p a b * ev (PD 0) (tt z i j x) (yy z i j x) < ev (PP p) (tt z i j x) (yy z i j x)
  rw [evPP,evPD,←dd] at k
  --> k : wb p a b * dd z i j x < DT (cU p) (cV p) (tt z i j x) (yy z i j x) - NT (cU p) (cV p) (tt z i j x) (yy z i j x) / pk p + fl p * (DR sig (cZ p) (tt z i j x) (yy z i j x) - NR (cZ p) (tt z i j x) (yy z i j x) / ps p * dd z i j x) + 2 * tt z i j x * (qa p * (1 - tt z i j x * yy z i j x) + qb p * (1 + tt z i j x * yy z i j x)) + pe p * dd z i j x
  have r := o.pos n.2.2
  --> r : 0 < ds i j x
  rw [coul n o,←sub_nonneg]
  --> ⊢ 0 ≤ … + 2 * tt z i j x * (qa p * (1 - tt z i j x * yy z i j x) + qb p * (1 + tt z i j x * yy z i j x)) / dd z i j x / ds i j x - (wb p a b - pe p) / ds i j x
  refine (div_pos (sub_pos.2 k) (mul_pos d r)).le.trans_eq ?_
  generalize NT _ _ _ _/pk p=u; generalize NR _ _ _/ps p=v
  --> u v : ℝ
  --> ⊢ (… - u + fl p * (… - v * dd z i j x) + … + pe p * dd z i j x - wb p a b * dd z i j x) / (dd z i j x * ds i j x) = (DT (cU p) (cV p) (tt z i j x) (yy z i j x) - u) / dd z i j x / ds i j x + fl p * ((DR sig (cZ p) (tt z i j x) (yy z i j x) / dd z i j x - v) / ds i j x) + 2 * tt z i j x * (qa p * (1 - tt z i j x * yy z i j x) + qb p * (1 + tt z i j x * yy z i j x)) / dd z i j x / ds i j x - (wb p a b - pe p) / ds i j x
  field_simp; /-> ⊢ … + dd z i j x * pe p - dd z i j x * wb p a b = … - u + fl p * (… - v * dd z i j x) + … - dd z i j x * (wb p a b - pe p) -/ ring
lemma wle (h : Ce.Facts) (n : Tri z i j) (o : Off x) (hn : cell (ds i j x)<330) {a b} (ha : a<192) (hb : b<64) (A : tt z i j x ∈ Set.Icc (tg a) (tg (a+1))) (B : yy z i j x ∈ Set.Icc (yg b) (yg (b+1))) : ww (cell (ds i j x)) (cell (ds z i x))≤wb (cell (ds i j x)) a b := by
  obtain ⟨-,-,-,-,-,-,-,-,-,-,h,-⟩ := h
  --> h : ∀ n < 330, ∀ a < 192, ∀ b < 64, (mlo n a b = 0 ∨ 2 * tg (a + 1) * ↑(mlo n a b) ≤ ↑n * (1 + tg (a + 1) * yg b)) ∧ (mhi n a b = 331 ∨ (↑n + 1) * (1 + tg a * yg (b + 1)) < 2 * tg a * ↑(mhi n a b)) ∧ mlo n a b ≤ 330 ∧ ∀ m < mhi n a b, m < mlo n a b ∨ ww n m ≤ wb n a b
  obtain ⟨l,u,l3,k⟩ := h _ hn a ha b hb
  --> l : mlo (cell (ds i j x)) a b = 0 ∨ 2 * tg (a + 1) * ↑(mlo (cell (ds i j x)) a b) ≤ ↑(cell (ds i j x)) * (1 + tg (a + 1) * yg b)
  --> u : mhi (cell (ds i j x)) a b = 331 ∨ (↑(cell (ds i j x)) + 1) * (1 + tg a * yg (b + 1)) < 2 * tg a * ↑(mhi (cell (ds i j x)) a b)
  --> l3 : mlo (cell (ds i j x)) a b ≤ 330
  --> k : ∀ m < mhi (cell (ds i j x)) a b, m < mlo (cell (ds i j x)) a b ∨ ww (cell (ds i j x)) m ≤ wb (cell (ds i j x)) a b
  obtain ⟨t0,t1,y1,-⟩ := rng n o
  --> t0 : 0 < tt z i j x;  t1 : tt z i j x ≤ 1;  y1 : |yy z i j x| ≤ 1
  have r := o.pos n.2.2; have s := o.pos n.1; have := o.pos n.2.1
  --> r : 0 < ds i j x;  s : 0 < ds z i x;  this : 0 < ds z j x
  have e : 2*(ds z i x/ds i j x)=1/tt z i j x+yy z i j x := by unfold tt yy; field_simp; /-> ⊢ 2 * ds z i x = ds z i x + ds z j x + (ds z i x - ds z j x) -/ ring
  have r0 := ixlo 330 dpos r; have r1 := ixhi dpos hn
  --> r0 : ↑(ix (RR / 330) 330 (ds i j x)) * (RR / 330) < ds i j x
  --> r1 : ds i j x ≤ (↑(ix (RR / 330) 330 (ds i j x)) + 1) * (RR / 330)
  have s0 := ixlo 330 dpos s; have s1 := ixhi (r:=ds z i x) (N:=330) dpos
  --> s0 : ↑(ix (RR / 330) 330 (ds z i x)) * (RR / 330) < ds z i x
  --> s1 : ix (RR / 330) 330 (ds z i x) < 330 → ds z i x ≤ (↑(ix (RR / 330) 330 (ds z i x)) + 1) * (RR / 330)
  have s2 := ixle (RR/330) 330 (ds z i x)
  --> s2 : ix (RR / 330) 330 (ds z i x) ≤ 330
  rw [←cell] at r0 r1 s0 s1 s2
  --> r0 : ↑(cell (ds i j x)) * (RR / 330) < ds i j x
  --> r1 : ds i j x ≤ (↑(cell (ds i j x)) + 1) * (RR / 330)
  --> s0 : ↑(cell (ds z i x)) * (RR / 330) < ds z i x
  --> s1 : cell (ds z i x) < 330 → ds z i x ≤ (↑(cell (ds z i x)) + 1) * (RR / 330)
  --> s2 : cell (ds z i x) ≤ 330
  have q0 := div_pos s r
  --> q0 : 0 < ds z i x / ds i j x
  have qe := div_mul_cancel₀ (ds z i x) r.ne'
  --> qe : ds z i x / ds i j x * ds i j x = ds z i x
  generalize ds z i x/ds i j x=q at *
  --> q : ℝ;  e : 2 * q = 1 / tt z i j x + yy z i j x;  q0 : 0 < q;  qe : q * ds i j x = ds z i x
  generalize cell (ds i j x)=N at *
  --> N : ℕ;  hn : N < 330
  --> l : mlo N a b = 0 ∨ 2 * tg (a + 1) * ↑(mlo N a b) ≤ ↑N * (1 + tg (a + 1) * yg b)
  --> u : mhi N a b = 331 ∨ (↑N + 1) * (1 + tg a * yg (b + 1)) < 2 * tg a * ↑(mhi N a b)
  --> l3 : mlo N a b ≤ 330;  k : ∀ m < mhi N a b, m < mlo N a b ∨ ww N m ≤ wb N a b
  --> r0 : ↑N * (RR / 330) < ds i j x;  r1 : ds i j x ≤ (↑N + 1) * (RR / 330)
  --> ⊢ ww N (cell (ds z i x)) ≤ wb N a b
  generalize cell (ds z i x)=m at *
  --> m : ℕ;  s0 : ↑m * (RR / 330) < ds z i x;  s1 : m < 330 → ds z i x ≤ (↑m + 1) * (RR / 330)
  --> s2 : m ≤ 330  ⊢ ww N m ≤ wb N a b
  refine (k m ?_).resolve_left fun w => ?_
  --> ⊢ m < mhi N a b
  · rcases u with u|u
    --> u : mhi N a b = 331
    · omega
    --> u : (↑N + 1) * (1 + tg a * yg (b + 1)) < 2 * tg a * ↑(mhi N a b)
    have p : 0<tg a := lt_of_le_of_ne (sq_nonneg _) fun e => by rw [←e] at u; /-> u : (↑N + 1) * (1 + 0 * yg (b + 1)) < 2 * 0 * ↑(mhi N a b);  e : 0 = tg a  ⊢ False -/ linarith [N.cast_nonneg (α:=ℝ)]
    have c : 2*q≤1/tg a+yg (b+1) := by rw [e]; /-> ⊢ 1 / tt z i j x + yy z i j x ≤ 1 / tg a + yg (b + 1) -/ exact add_le_add (one_div_le_one_div_of_le p A.1) B.2
    rw [div_add' _ _ _ p.ne',le_div_iff₀ p] at c
    --> c : 2 * q * tg a ≤ 1 + yg (b + 1) * tg a
    have c2 : (N+1)*q < mhi N a b := lt_of_mul_lt_mul_left (by linear_combination u/2+((N:ℝ)+1)/2*c) p.le
    exact_mod_cast (lt_of_mul_lt_mul_left (by linarith [mul_lt_mul_of_pos_left c2 dpos,mul_le_mul_of_nonneg_left r1 q0.le]) dpos.le : (m:ℝ) < mhi N a b)
  --> w : m < mlo N a b  ⊢ False
  · rcases l with l|l
    --> l : mlo N a b = 0
    · omega
    --> l : 2 * tg (a + 1) * ↑(mlo N a b) ≤ ↑N * (1 + tg (a + 1) * yg b)
    have p := t0.trans_le A.2
    --> p : 0 < tg (a + 1)
    have c : 1/tg (a+1)+yg b≤2*q := by rw [e]; /-> ⊢ 1 / tg (a + 1) + yg b ≤ 1 / tt z i j x + yy z i j x -/ exact add_le_add (one_div_le_one_div_of_le t0 A.2) B.1
    rw [div_add' _ _ _ p.ne',div_le_iff₀ p] at c
    --> c : 1 + yg b * tg (a + 1) ≤ 2 * q * tg (a + 1)
    have c2 : mlo N a b≤N*q := le_of_mul_le_mul_left (by linear_combination l/2+(N:ℝ)/2*c) p
    have c3 : (m:ℝ)+1 ≤ mlo N a b := by exact_mod_cast w
    linarith [s1 (by omega),mul_le_mul_of_nonneg_left (c3.trans c2) dpos.le,mul_lt_mul_of_pos_left r0 q0]
def cr : Fin 5 → ℝ := ![0,(1-sig)/2,0,0,-(1+sig)/2]
def ck : Fin 5 → ℝ := ![1,0,0,0,0]
def th : ℝ := 1/(2*3670.48297)/kdd
def cd (z i : Fin 5) : ℝ := if i=z then th else if i=1 ∨ i=4 then th-1 else 0
def pr (ψ : X → ℝ) (x : X) := inner ℝ (gr cr ψ x) (uv 1 4 x)
def DJ (J : X → ℝ) := ∃ A, Dv A J ∧ Tan 1 4 A
lemma DJ.add {J K} : DJ J → DJ K → DJ fun x => J x+K x := fun ⟨A,a,b⟩ ⟨B,c,d⟩ => ⟨_,a.add c,fun x o => by
  --> ⊢ pd (A x + B x) (ds 1 4) x = 0
  have := b x o; have := d x o; simp only [pd,map_add] at *; /-> this✝ : (fderiv ℝ (ds 1 4) x) (A x) = 0;  this : (fderiv ℝ (ds 1 4) x) (B x) = 0  ⊢ (fderiv ℝ (ds 1 4) x) (A x) + (fderiv ℝ (ds 1 4) x) (B x) = 0 -/ linarith⟩
lemma dip (h : Ce.Facts) (t : Test ψ) (z) (n : Tri z 1 4) (c : Fin 5 → ℝ) (ci : c 1=c z-1) (cj : c 4=c z-1) (cz : cr z=0) (p) (hp : p<660) : ∃ J, DJ J ∧ ∀ x, Off x → ∀ R K S w, ds 1 4 x≤R → pk p*R≤K → ps p*R≤S → (∀ a<192, ∀ b<64, tt z 1 4 x ∈ Set.Icc (tg a) (tg (a+1)) → yy z 1 4 x ∈ Set.Icc (yg b) (yg (b+1)) → w≤wb p a b) →
 ((w-pe p)/ds 1 4 x-qa p/ds z 1 x-qb p/ds z 4 x)*ψ x^2≤J x+K*‖gr c ψ x‖^2+S*(‖gr cr ψ x‖^2-pr ψ x^2) := by
  obtain ⟨A,J,a,b,d⟩ := transJ c t n ci cj (sU p) (sV p)
  --> A : X → X;  J : X → ℝ;  a : Dv A J;  b : ∀ (a b : Fin 5), a ≠ b → c a = c b → Tan a b A
  --> d : ∀ (x : X), Off x → ∀ (k K : ℝ), 0 < k → k * ds 1 4 x ≤ K → (DT (cU p) (cV p) (tt z 1 4 x) (yy z 1 4 x) - NT (cU p) (cV p) (tt z 1 4 x) (yy z 1 4 x) / k) / dd z 1 4 x / ds 1 4 x * ψ x ^ 2 ≤ J x + K * ‖gr c ψ x‖ ^ 2
  obtain ⟨A',J',a',b',d'⟩ := rotJ cr t n sig (by rw [cz]; simp [cr]) (by rw [cz]; simp [cr]; ring) (sZ p)
  --> A' : X → X;  J' : X → ℝ;  a' : Dv A' J';  b' : Tan 1 4 A'
  --> d' : ∀ (x : X), Off x → ∀ (k K : ℝ), 0 < k → k * ds 1 4 x ≤ K → (DR sig (cZ p) (tt z 1 4 x) (yy z 1 4 x) / dd z 1 4 x - NR (cZ p) (tt z 1 4 x) (yy z 1 4 x) / k) / ds 1 4 x * ψ x ^ 2 ≤ J' x + K * (‖gr cr ψ x‖ ^ 2 - inner ℝ (gr cr ψ x) (uv 1 4 x) ^ 2)
  refine ⟨_,DJ.add ⟨A,a,b 1 4 (by decide) (ci.trans cj.symm)⟩ ⟨A',a',b'⟩,fun x o R K S w r k s W => ?_⟩
  --> x : X;  o : Off x;  R K S w : ℝ;  r : ds 1 4 x ≤ R;  k : pk p * R ≤ K;  s : ps p * R ≤ S
  --> W : ∀ a < 192, ∀ b < 64, tt z 1 4 x ∈ Set.Icc (tg a) (tg (a + 1)) → yy z 1 4 x ∈ Set.Icc (yg b) (yg (b + 1)) → w ≤ wb p a b
  --> ⊢ … ≤ J x + J' x + K * ‖gr c ψ x‖ ^ 2 + S * (‖gr cr ψ x‖ ^ 2 - pr ψ x ^ 2)
  have np := hp.trans_le h.2.2.2.2.1.2.1
  --> np : p < NP
  obtain ⟨p1,p2⟩ := h.2.2.2.2.2.1 p np
  --> p1 : 0 < pk p;  p2 : 0 < ps p
  obtain ⟨a,ha,b,hb,A,B,e⟩ := cert h np n o
  --> a✝ : Dv A✝ J;  b✝ : ∀ (a b : Fin 5), a ≠ b → c a = c b → Tan a b A✝;  a : ℕ;  ha : a < 192;  b : ℕ
  --> hb : b < 64;  A : tt z 1 4 x ∈ Set.Icc (tg a) (tg (a + 1))
  --> B : yy z 1 4 x ∈ Set.Icc (yg b) (yg (b + 1))
  --> e : (wb p a b - pe p) / ds 1 4 x ≤ (DT (cU p) (cV p) (tt z 1 4 x) (yy z 1 4 x) - NT (cU p) (cV p) (tt z 1 4 x) (yy z 1 4 x) / pk p) / dd z 1 4 x / ds 1 4 x + fl p * ((DR sig (cZ p) (tt z 1 4 x) (yy z 1 4 x) / dd z 1 4 x - NR (cZ p) (tt z 1 4 x) (yy z 1 4 x) / ps p) / ds 1 4 x) + (qa p / ds z 1 x + qb p / ds z 4 x)
  have e := (div_le_div_of_nonneg_right (sub_le_sub_right (W a ha b hb A B) _) (o.pos n.2.2).le).trans e
  --> e : (w - pe p) / ds 1 4 x ≤ …
  rw [show fl p=1 by simp [fl,hp]] at e
  --> e : (w - pe p) / ds 1 4 x ≤ … + 1 * … + (qa p / ds z 1 x + qb p / ds z 4 x)
  unfold pr
  --> ⊢ … ≤ J x + J' x + K * ‖gr c ψ x‖ ^ 2 + S * (‖gr cr ψ x‖ ^ 2 - inner ℝ (gr cr ψ x) (uv 1 4 x) ^ 2)
  linear_combination ψ x^2*e+d x o _ K p1 (by grw [r,k])+d' x o _ S p2 (by grw [r,s])
lemma hyd (h : Ce.Facts) (t : Test ψ) (K : ℝ) (k : 0<K) : ∃ J, DJ J ∧ ∀ x, Off x → (1/ds 0 2 x+1/ds 0 3 x-1/ds 2 3 x-epsH/K)*ψ x^2≤J x+K*‖gr ck ψ x‖^2 := by
  have n : Tri 0 2 3 := by decide
  let U : ℕ → ℕ → ℝ := fun i j => if j=0 then if i=0 then 1/4 else 0 else 0
  let V : ℕ → ℕ → ℝ := fun i j => if j=1 then if i=0 then -1/4 else 0 else 0
  choose A J a b d using fun m => transJ ck t n (by simp [ck]) (by simp [ck]) (U:=if m<4000 then cU (hm m) else U) (V:=if m<4000 then cV (hm m) else V) (by split; exacts [sU _,fun i j _ => by simp only [U]; split_ifs <;> first | rfl | omega]) (by split; /-> m : ℕ;  h✝ : m < 4000  ⊢ Sp 16 4 (cV (hm m)) -/ exacts [sV _,fun i j _ => by simp only [V]; /-> h✝ : ¬m < 4000;  i j : ℕ;  x✝ : 16 < i ∨ 4 < j  ⊢ (if j = 1 then if i = 0 then -1 / 4 else 0 else 0) = 0 -/ split_ifs <;> first | rfl | omega])
  --> A : ℕ → X → X;  J : ℕ → X → ℝ;  a : ∀ (m : ℕ), Dv (A m) (J m)
  --> b : ∀ (m : ℕ) (a b : Fin 5), a ≠ b → ck a = ck b → Tan a b (A m)
  --> d : ∀ (m : ℕ) (x : X), Off x → ∀ (k K : ℝ), 0 < k → k * ds 2 3 x ≤ K → (DT (if m < 4000 then cU (hm m) else U) (if m < 4000 then cV (hm m) else V) (tt 0 2 3 x) (yy 0 2 3 x) - NT (if m < 4000 then cU (hm m) else U) (if m < 4000 then cV (hm m) else V) (tt 0 2 3 x) (yy 0 2 3 x) / k) / dd 0 2 3 x / ds 2 3 x * ψ x ^ 2 ≤ J m x + K * ‖gr ck ψ x‖ ^ 2
  have k' : 0<K/100 := by positivity
  refine ⟨_,⟨_,Dv.step a n.2.2 (fun m => b m 2 3 n.2.2 rfl) k' 4000,fun x o => b _ 1 4 (by decide) rfl x o⟩,fun x o => ?_⟩
  --> x : X;  o : Off x  ⊢ … ≤ J (ix (K / 100) 4000 (ds 2 3 x)) x + K * ‖gr ck ψ x‖ ^ 2
  have r := o.pos n.2.2
  --> r : 0 < ds 2 3 x
  have r0 := ixlo 4000 k' r
  --> r0 : ↑(ix (K / 100) 4000 (ds 2 3 x)) * (K / 100) < ds 2 3 x
  have r1 := ixhi (r:=ds 2 3 x) (N:=4000) k'
  --> r1 : ix (K / 100) 4000 (ds 2 3 x) < 4000 → ds 2 3 x ≤ (↑(ix (K / 100) 4000 (ds 2 3 x)) + 1) * (K / 100)
  generalize ix (K/100) 4000 (ds 2 3 x)=m at *
  --> m : ℕ;  r0 : ↑m * (K / 100) < ds 2 3 x;  r1 : m < 4000 → ds 2 3 x ≤ (↑m + 1) * (K / 100)
  --> ⊢ (1 / ds 0 2 x + 1 / ds 0 3 x - 1 / ds 2 3 x - epsH / K) * ψ x ^ 2 ≤ J m x + K * ‖gr ck ψ x‖ ^ 2
  by_cases l : m<4000
  --> l : m < 4000
  · obtain ⟨m1,m2,m3,m4⟩ := h.2.2.2.2.2.2.1 m l
    --> m1 : 660 ≤ hm m;  m2 : hm m < NP;  m3 : pk (hm m) * (↑m + 1) ≤ 100
    --> m4 : pe (hm m) ≤ 1 + epsH * ↑m / 100
    have p := (h.2.2.2.2.2.1 _ m2).1
    --> p : 0 < pk (hm m)
    refine le_trans (mul_le_mul_of_nonneg_right ?_ (sq_nonneg _)) (d m x o _ K p (by grw [r1 l]; /-> ⊢ pk (hm m) * ((↑m + 1) * (K / 100)) ≤ K -/ linear_combination K/100*m3))
    --> ⊢ … - epsH / K ≤ (DT (if m < 4000 then cU (hm m) else U) (if m < 4000 then cV (hm m) else V) (tt 0 2 3 x) (yy 0 2 3 x) - NT (if m < 4000 then cU (hm m) else U) (if m < 4000 then cV (hm m) else V) (tt 0 2 3 x) (yy 0 2 3 x) / pk (hm m)) / dd 0 2 3 x / ds 2 3 x
    obtain ⟨a,-,b,-,-,-,e⟩ := cert h m2 n o
    --> a b : ℕ
    --> e : (wb (hm m) a b - pe (hm m)) / ds 2 3 x ≤ (DT (cU (hm m)) (cV (hm m)) (tt 0 2 3 x) (yy 0 2 3 x) - NT (cU (hm m)) (cV (hm m)) (tt 0 2 3 x) (yy 0 2 3 x) / pk (hm m)) / dd 0 2 3 x / ds 2 3 x + fl (hm m) * ((DR sig (cZ (hm m)) (tt 0 2 3 x) (yy 0 2 3 x) / dd 0 2 3 x - NR (cZ (hm m)) (tt 0 2 3 x) (yy 0 2 3 x) / ps (hm m)) / ds 2 3 x) + (qa (hm m) / ds 0 2 x + qb (hm m) / ds 0 3 x)
    simp only [if_pos l,wb,fl,qa,qb,if_neg (show ¬hm m<330 by omega),if_neg m1.not_gt,Nat.cast_zero] at e ⊢
    --> e : (0 - pe (hm m)) / ds 2 3 x ≤ … + 0 * … + (-1 / ds 0 2 x + -1 / ds 0 3 x)
    --> ⊢ … ≤ (DT (cU (hm m)) (cV (hm m)) (tt 0 2 3 x) (yy 0 2 3 x) - NT (cU (hm m)) (cV (hm m)) (tt 0 2 3 x) (yy 0 2 3 x) / pk (hm m)) / dd 0 2 3 x / ds 2 3 x
    have ep : 0<epsH := by linarith [h.2.2.2.2.1.2.2]
    have : (pe (hm m)-1)/ds 2 3 x≤epsH/K := by rw [div_le_div_iff₀ r k]; /-> ⊢ (pe (hm m) - 1) * K ≤ epsH * ds 2 3 x -/ linear_combination K*m4+epsH*r0.le
    linear_combination e+this
  --> l : ¬m < 4000
  · refine le_trans (mul_le_mul_of_nonneg_right ?_ (sq_nonneg _)) (d m x o _ K (div_pos k r) (div_mul_cancel₀ _ r.ne').le)
    --> ⊢ … - epsH / K ≤ (DT (if m < 4000 then cU (hm m) else U) (if m < 4000 then cV (hm m) else V) (tt 0 2 3 x) (yy 0 2 3 x) - NT (if m < 4000 then cU (hm m) else U) (if m < 4000 then cV (hm m) else V) (tt 0 2 3 x) (yy 0 2 3 x) / (K / ds 2 3 x)) / dd 0 2 3 x / ds 2 3 x
    obtain ⟨t0,t1,y1,D⟩ := rng n o
    --> t0 : 0 < tt 0 2 3 x;  t1 : tt 0 2 3 x ≤ 1;  y1 : |yy 0 2 3 x| ≤ 1;  D : 0 < dd 0 2 3 x
    have q : 40≤ds 2 3 x/K := by
      have : (4000:ℝ) ≤ m := by exact_mod_cast not_lt.1 l
      rw [le_div_iff₀ k]; /-> ⊢ 40 * K ≤ ds 2 3 x -/ linear_combination r0.le+K/100*this
    have ep := h.2.2.2.2.1.2.2.le
    --> ep : 0.3 ≤ epsH
    grw [←ep]
    --> ⊢ … - 0.3 / K ≤ …
    rw [if_neg l,if_neg l,coul n o]
    --> ⊢ 2 * tt 0 2 3 x * (1 * (1 - tt 0 2 3 x * yy 0 2 3 x) + 1 * (1 + tt 0 2 3 x * yy 0 2 3 x)) / dd 0 2 3 x / ds 2 3 x - 1 / ds 2 3 x - 0.3 / K ≤ (DT U V (tt 0 2 3 x) (yy 0 2 3 x) - NT U V (tt 0 2 3 x) (yy 0 2 3 x) / (K / ds 2 3 x)) / dd 0 2 3 x / ds 2 3 x
    unfold dd at *
    --> d : ∀ (m : ℕ) (x : X), Off x → ∀ (k K : ℝ), 0 < k → k * ds 2 3 x ≤ K → … / (1 - tt 0 2 3 x ^ 2 * yy 0 2 3 x ^ 2) / ds 2 3 x * ψ x ^ 2 ≤ J m x + K * ‖gr ck ψ x‖ ^ 2
    --> D : 0 < 1 - tt 0 2 3 x ^ 2 * yy 0 2 3 x ^ 2
    --> ⊢ … / (1 - tt 0 2 3 x ^ 2 * yy 0 2 3 x ^ 2) / ds 2 3 x - 1 / ds 2 3 x - 0.3 / K ≤ … / (1 - tt 0 2 3 x ^ 2 * yy 0 2 3 x ^ 2) / ds 2 3 x
    generalize tt 0 2 3 x=t at *; generalize yy 0 2 3 x=y at *; generalize ds 2 3 x=R at *
    --> t : ℝ;  t0 : 0 < t;  t1 : t ≤ 1;  y : ℝ;  y1 : |y| ≤ 1;  D : 0 < 1 - t ^ 2 * y ^ 2;  R : ℝ;  r : 0 < R
    --> r0 : ↑m * (K / 100) < R;  r1 : m < 4000 → R ≤ (↑m + 1) * (K / 100);  q : 40 ≤ R / K
    --> ⊢ 2 * t * (1 * (1 - t * y) + 1 * (1 + t * y)) / (1 - t ^ 2 * y ^ 2) / R - 1 / R - 0.3 / K ≤ (DT U V t y - NT U V t y / (K / R)) / (1 - t ^ 2 * y ^ 2) / R
    have y2 : 0≤1-y^2 := sub_nonneg.2 ((sq_le_one_iff_abs_le_one _).2 y1)
    have t2 : 0≤1-t^2 := sub_nonneg.2 (pow_le_one₀ t0.le t1)
    have q := sub_nonneg.2 q
    --> q : 0 ≤ R / K - 40
    have : 0≤((1-t)^2+2*(1-t^2)+(R/K-40)*(1-t^2*y^2)/20+R/K*t^2*(1-y^2)^2/4)/(1-t^2*y^2)/R := by positivity
    rw [←sub_nonneg]; refine this.trans_eq ?_
    --> ⊢ ((1 - t) ^ 2 + 2 * (1 - t ^ 2) + (R / K - 40) * (1 - t ^ 2 * y ^ 2) / 20 + R / K * t ^ 2 * (1 - y ^ 2) ^ 2 / 4) / (1 - t ^ 2 * y ^ 2) / R = … - (2 * t * (1 * (1 - t * y) + 1 * (1 + t * y)) / (1 - t ^ 2 * y ^ 2) / R - 1 / R - 0.3 / K)
    have : ev U t y=1/4 ∧ ev V t y= -1/4*y ∧ ev (dt U) t y=0 ∧ ev (dy V) t y= -1/4 := by simp [ev,U,V,dt,dy,ite_mul]
    simp only [DT,NT,this]; field_simp; /-> ⊢ (((1 - t) ^ 2 + 2 * (1 - t ^ 2)) * K * 20 + (R - K * 40) * (1 - t ^ 2 * y ^ 2)) * 4 + t ^ 2 * R * 20 * (1 - y ^ 2) ^ 2 = 20 * (t * K * (8 - t * (1 - t ^ 2) * 4 ^ 2 * 0 - -(t * y ^ 2 * 8) + -(t * (1 - y ^ 2) * 4)) - R * (1 - t ^ 2 + t ^ 2 * y ^ 2 * (1 - y ^ 2)) - 4 * (K * (t * 2 * (1 - t * y + (1 + t * y)) - (1 - t ^ 2 * y ^ 2)) - R * (1 - t ^ 2 * y ^ 2) * 0.3)) -/ ring
def Wt (n a b : ℕ) (r : ℝ) := (ww n a+ww n b-(1+2*pe n+pe (330+n)))/r-(EU+epsH/kH n)
def en (E : ℝ) (ψ : X → ℝ) (x : X) := kinetic particles.mass ψ x+particles.potential x*ψ x^2-E*ψ x^2
lemma kin (ψ x) : 1/(2*966.1)*‖gr ck ψ x‖^2+kap*‖gr cr ψ x‖^2+kdd*‖gr (cd 2) ψ x‖^2+kdd*‖gr (cd 3) ψ x‖^2≤kinetic particles.mass ψ x := by
  simp only [kinetic_eq,gradSqOf,Finset.sum_div]; rw [Finset.sum_comm]
  --> ⊢ … ≤ ∑ y, ∑ x_1, pd (unitOf x_1 y) ψ x ^ 2 / (2 * particles.mass x_1)
  simp only [EuclideanSpace.real_norm_sq_eq,Finset.mul_sum,←Finset.sum_add_distrib]
  --> ⊢ ∑ x_1, (1 / (2 * 966.1) * (gr ck ψ x).ofLp x_1 ^ 2 + kap * (gr cr ψ x).ofLp x_1 ^ 2 + kdd * (gr (cd 2) ψ x).ofLp x_1 ^ 2 + kdd * (gr (cd 3) ψ x).ofLp x_1 ^ 2) ≤ …
  refine Finset.sum_le_sum fun k _ => ?_
  --> k : Fin 3;  x✝ : k ∈ Finset.univ
  --> ⊢ 1 / (2 * 966.1) * (gr ck ψ x).ofLp k ^ 2 + kap * (gr cr ψ x).ofLp k ^ 2 + kdd * (gr (cd 2) ψ x).ofLp k ^ 2 + kdd * (gr (cd 3) ψ x).ofLp k ^ 2 ≤ ∑ x_1, pd (unitOf x_1 k) ψ x ^ 2 / (2 * particles.mass x_1)
  obtain ⟨g,e⟩ : ∃ g : _ → ℝ, ∀ i, pd (unitOf i k) ψ x=g i := ⟨_,fun _ => rfl⟩
  --> g : Fin 5 → ℝ;  e : ∀ (i : Fin 5), pd (unitOf i k) ψ x = g i
  simp [gr,e,Fin.sum_univ_five,ck,cr,cd,particles,moving]
  --> ⊢ 966.1⁻¹ * 2⁻¹ * g 0 ^ 2 + kap * ((1 - sig) / 2 * g 1 + (-sig + -1) / 2 * g 4) ^ 2 + kdd * ((th - 1) * g 1 + th * g 2 + (th - 1) * g 4) ^ 2 + kdd * ((th - 1) * g 1 + th * g 3 + (th - 1) * g 4) ^ 2 ≤ g 0 ^ 2 / (2 * 966.1) + g 1 ^ 2 / (2 * 1836.15267) + g 2 ^ 2 / (2 * 3670.48297) + g 3 ^ 2 / (2 * 3670.48297) + g 4 ^ 2 / (2 * 3670.48297)
  unfold th kdd kap sig
  linear_combination (1/(2*3670.48297+4*5506.63564))*(sq_nonneg (g 2+g 1+g 4)+sq_nonneg (g 3+g 1+g 4))
lemma dsc (i j x) : ds i j x=ds j i x := norm_sub_rev _ _
lemma pot (x : X) : particles.potential x=1/ds 0 1 x-1/ds 0 2 x-1/ds 0 3 x-1/ds 0 4 x-1/ds 2 1 x-1/ds 3 1 x-1/ds 1 4 x+1/ds 2 3 x+1/ds 2 4 x+1/ds 3 4 x := by
  simp only [particles,moving,←Finset.filter_gt_eq_Iio,Finset.sum_filter,Fin.sum_univ_five,dsc 0,dsc 1 4,dsc 2 3,dsc 2 4,dsc 3 4]
  simp [nuclearRepulsion,ds]; /-> ⊢ ‖x 1 - x 0‖⁻¹ + (-1 / ‖x 2 - x 0‖ + -1 / ‖x 2 - x 1‖) + (-1 / ‖x 3 - x 0‖ + -1 / ‖x 3 - x 1‖ + ‖x 3 - x 2‖⁻¹) + (-1 / ‖x 4 - x 0‖ + -1 / ‖x 4 - x 1‖ + ‖x 4 - x 2‖⁻¹ + ‖x 4 - x 3‖⁻¹) = ‖x 1 - x 0‖⁻¹ - ‖x 2 - x 0‖⁻¹ - ‖x 3 - x 0‖⁻¹ - ‖x 4 - x 0‖⁻¹ - ‖x 2 - x 1‖⁻¹ - ‖x 3 - x 1‖⁻¹ - ‖x 4 - x 1‖⁻¹ + ‖x 3 - x 2‖⁻¹ + ‖x 4 - x 2‖⁻¹ + ‖x 4 - x 3‖⁻¹ -/ ring
lemma rest (h : Ce.Facts) (t : Test ψ) : ∃ J, DJ J ∧ ∀ x, Off x → cell (ds 1 4 x)<330 → kap*pr ψ x^2+Wt (cell (ds 1 4 x)) (cell (ds 2 1 x)) (cell (ds 3 1 x)) (ds 1 4 x)*ψ x^2≤J x+en EU ψ x := by
  have (n : ℕ) : ∃ J, DJ J ∧ ∀ x, Off x → cell (ds 1 4 x)=n → n<330 → kap*pr ψ x^2+Wt n (cell (ds 2 1 x)) (cell (ds 3 1 x)) (ds 1 4 x)*ψ x^2≤J x+en EU ψ x := by
    by_cases l : n<330
    swap
    --> l : ¬n < 330
    · obtain ⟨J,j,-⟩ := hyd h t 1 one_pos; /-> J : X → ℝ;  j : DJ J -/ exact ⟨J,j,fun _ _ _ k => (l k).elim⟩
    --> l : n < 330
    obtain ⟨k0,k1,k2,k3,k4⟩ := h.2.2.2.2.2.2.2.1 n l
    --> k0 : 0 < kH n;  k1 : pk n * (RR * rg (n + 1)) ≤ kdd;  k2 : ps n * (RR * rg (n + 1)) ≤ sd n
    --> k3 : pk (330 + n) * (RR * rg (n + 1)) ≤ 1 / (2 * 966.1) - kH n
    --> k4 : ps (330 + n) * (RR * rg (n + 1)) ≤ kap - 2 * sd n
    obtain ⟨A,ja,a⟩ := hyd h t _ k0
    --> A : X → ℝ;  ja : DJ A
    --> a : ∀ (x : X), Off x → (1 / ds 0 2 x + 1 / ds 0 3 x - 1 / ds 2 3 x - epsH / kH n) * ψ x ^ 2 ≤ A x + kH n * ‖gr ck ψ x‖ ^ 2
    obtain ⟨B,jb,b⟩ := dip h t 2 (by decide) (cd 2) (by simp [cd]) (by simp [cd]) rfl n (by omega)
    --> B : X → ℝ;  jb : DJ B
    --> b : ∀ (x : X), Off x → ∀ (R K S w : ℝ), ds 1 4 x ≤ R → pk n * R ≤ K → ps n * R ≤ S → (∀ a < 192, ∀ b < 64, tt 2 1 4 x ∈ Set.Icc (tg a) (tg (a + 1)) → yy 2 1 4 x ∈ Set.Icc (yg b) (yg (b + 1)) → w ≤ wb n a b) → ((w - pe n) / ds 1 4 x - qa n / ds 2 1 x - qb n / ds 2 4 x) * ψ x ^ 2 ≤ B x + K * ‖gr (cd 2) ψ x‖ ^ 2 + S * (‖gr cr ψ x‖ ^ 2 - pr ψ x ^ 2)
    obtain ⟨C,jc,c⟩ := dip h t 3 (by decide) (cd 3) (by simp [cd]) (by simp [cd]) rfl n (by omega)
    --> C : X → ℝ;  jc : DJ C
    --> c : ∀ (x : X), Off x → ∀ (R K S w : ℝ), ds 1 4 x ≤ R → pk n * R ≤ K → ps n * R ≤ S → (∀ a < 192, ∀ b < 64, tt 3 1 4 x ∈ Set.Icc (tg a) (tg (a + 1)) → yy 3 1 4 x ∈ Set.Icc (yg b) (yg (b + 1)) → w ≤ wb n a b) → ((w - pe n) / ds 1 4 x - qa n / ds 3 1 x - qb n / ds 3 4 x) * ψ x ^ 2 ≤ C x + K * ‖gr (cd 3) ψ x‖ ^ 2 + S * (‖gr cr ψ x‖ ^ 2 - pr ψ x ^ 2)
    obtain ⟨D,jd,d⟩ := dip h t 0 (by decide) ck (by simp [ck]) (by simp [ck]) rfl (330+n) (by omega)
    --> D : X → ℝ;  jd : DJ D
    --> d : ∀ (x : X), Off x → ∀ (R K S w : ℝ), ds 1 4 x ≤ R → pk (330 + n) * R ≤ K → ps (330 + n) * R ≤ S → (∀ a < 192, ∀ b < 64, tt 0 1 4 x ∈ Set.Icc (tg a) (tg (a + 1)) → yy 0 1 4 x ∈ Set.Icc (yg b) (yg (b + 1)) → w ≤ wb (330 + n) a b) → ((w - pe (330 + n)) / ds 1 4 x - qa (330 + n) / ds 0 1 x - qb (330 + n) / ds 0 4 x) * ψ x ^ 2 ≤ D x + K * ‖gr ck ψ x‖ ^ 2 + S * (‖gr cr ψ x‖ ^ 2 - pr ψ x ^ 2)
    refine ⟨_,((ja.add jb).add jc).add jd,fun x o e _ => ?_⟩
    --> x : X;  o : Off x;  e : cell (ds 1 4 x) = n  ⊢ … ≤ A x + B x + C x + D x + en EU ψ x
    have r : ds 1 4 x≤RR*rg (n+1) := by subst e; have := ixhi dpos l; unfold rg cell; push_cast; linarith
    have b := b x o _ _ _ (ww n (cell (ds 2 1 x))) r k1 k2 (by subst e; exact fun a p b q => wle h (by decide) o l p q)
    --> b : ((ww n (cell (ds 2 1 x)) - pe n) / ds 1 4 x - qa n / ds 2 1 x - qb n / ds 2 4 x) * ψ x ^ 2 ≤ B x + kdd * ‖gr (cd 2) ψ x‖ ^ 2 + sd n * (‖gr cr ψ x‖ ^ 2 - pr ψ x ^ 2)
    have c := c x o _ _ _ (ww n (cell (ds 3 1 x))) r k1 k2 (by subst e; exact fun a p b q => wle h (by decide) o l p q)
    --> c : ((ww n (cell (ds 3 1 x)) - pe n) / ds 1 4 x - qa n / ds 3 1 x - qb n / ds 3 4 x) * ψ x ^ 2 ≤ C x + kdd * ‖gr (cd 3) ψ x‖ ^ 2 + sd n * (‖gr cr ψ x‖ ^ 2 - pr ψ x ^ 2)
    have d := d x o _ _ _ 0 r k3 k4 (by simp [wb])
    --> d : ((0 - pe (330 + n)) / ds 1 4 x - qa (330 + n) / ds 0 1 x - qb (330 + n) / ds 0 4 x) * ψ x ^ 2 ≤ D x + (1 / (2 * 966.1) - kH n) * ‖gr ck ψ x‖ ^ 2 + (kap - 2 * sd n) * (‖gr cr ψ x‖ ^ 2 - pr ψ x ^ 2)
    simp only [qa,qb,if_pos l,if_neg (show ¬330+n<330 by omega),if_pos (show 330+n<660 by omega)] at b c d
    --> b : (… - -1 / ds 2 1 x - 1 / ds 2 4 x) * ψ x ^ 2 ≤ …
    --> c : (… - -1 / ds 3 1 x - 1 / ds 3 4 x) * ψ x ^ 2 ≤ …
    --> d : ((0 - pe (330 + n)) / ds 1 4 x - 1 / ds 0 1 x - -1 / ds 0 4 x) * ψ x ^ 2 ≤ …
    rw [en,pot,Wt]; /-> ⊢ kap * pr ψ x ^ 2 + ((ww n (cell (ds 2 1 x)) + ww n (cell (ds 3 1 x)) - (1 + 2 * pe n + pe (330 + n))) / ds 1 4 x - (EU + epsH / kH n)) * ψ x ^ 2 ≤ A x + B x + C x + D x + (kinetic particles.mass ψ x + (1 / ds 0 1 x - 1 / ds 0 2 x - 1 / ds 0 3 x - 1 / ds 0 4 x - 1 / ds 2 1 x - 1 / ds 3 1 x - 1 / ds 1 4 x + 1 / ds 2 3 x + 1 / ds 2 4 x + 1 / ds 3 4 x) * ψ x ^ 2 - EU * ψ x ^ 2) -/ linear_combination a x o+b+c+d+kin ψ x
  choose J j k using this
  --> J : ℕ → X → ℝ;  j : ∀ (n : ℕ), DJ (J n)
  --> k : ∀ (n : ℕ) (x : X), Off x → cell (ds 1 4 x) = n → n < 330 → kap * pr ψ x ^ 2 + Wt n (cell (ds 2 1 x)) (cell (ds 3 1 x)) (ds 1 4 x) * ψ x ^ 2 ≤ J n x + en EU ψ x
  choose A a b using j
  --> A : ℕ → X → X;  a : ∀ (n : ℕ), Dv (A n) (J n);  b : ∀ (n : ℕ), Tan 1 4 (A n)
  exact ⟨_,⟨_,Dv.step a (by decide) b dpos 330,fun x o => b _ x o⟩,fun x o => k _ x o rfl⟩
end W
end
end

-- Module Ra
section
noncomputable section
namespace W
open QM Numerics Filter Topology Real
def zz (t : ℝ) := max (1-t) 0
lemma z2 (t) : HasDerivAt (fun t => zz t^2) (-2*zz t) t := by
  refine hasDerivAt_of_hasDerivAt_of_ne' (f:=fun t => zz t^2) (g:=fun t => -2*zz t) (x:=1) (fun t n => ?_) (by unfold zz; fun_prop) (by unfold zz; fun_prop) t
  --> n : t ≠ 1
  rcases n.lt_or_gt with l|l
  --> l : t < 1
  · exact ((((hasDerivAt_id' t).const_sub 1).fun_pow 2).congr_deriv (by simp [zz,l.le])).congr_of_eventuallyEq ((eventually_le_nhds l).mono fun s k => by simp [zz,k])
  --> l : 1 < t
  · exact ((hasDerivAt_const t (0:ℝ)).congr_deriv (by simp [zz,l.le])).congr_of_eventuallyEq ((eventually_ge_nhds l).mono fun s k => by simp [zz,k])
lemma zmul (t) : zz t*(1-t)=zz t^2 := by rcases le_total t 1 with h|h <;> simp [zz,h,sq]
lemma d1 {n c} (h : Sp n 0 c) (k : n≤16) (t) : HasDerivAt (fun t => ev c t (-1)) (ev (dt c) t (-1)) t := by
  simpa using Sp.der (c:=c) (fun i j l => h i j (by omega)) (hasDerivAt_id' t) (hasDerivAt_const t (-1))
def f0 (t : ℝ) := zz t^2*((1-t)*ev (cF 0) t (-1))
def f1 (t : ℝ) := zz t^2*((1-t)*ev (cFt 0) t (-1)-3*ev (cF 0) t (-1))
def f2 (t : ℝ) := zz t*(6*ev (cF 0) t (-1)-6*zz t*ev (cFt 0) t (-1)+zz t*(1-t)*ev (cFtt 0) t (-1))
def b0 (t : ℝ) := zz t^2*ev (cB 0) t (-1)
def b1 (t : ℝ) := -2*zz t*ev (cB 0) t (-1)+zz t^2*ev (cBt 0) t (-1)
lemma df0 (t) : HasDerivAt f0 (f1 t) t := ((z2 t).fun_mul (((hasDerivAt_id' t).const_sub 1).fun_mul (d1 (sF 0) (by decide) t))).congr_deriv (by rw [f1,←eFt]; /-> ⊢ -2 * zz t * ((1 - t) * ev (cF 0) t (-1)) + zz t ^ 2 * (-1 * ev (cF 0) t (-1) + (1 - t) * ev (cFt 0) t (-1)) = zz t ^ 2 * ((1 - t) * ev (cFt 0) t (-1) - 3 * ev (cF 0) t (-1)) -/ linear_combination -2*ev (cF 0) t (-1)*zmul t)
lemma df1 (t) : HasDerivAt f1 (f2 t) t := ((z2 t).fun_mul ((((hasDerivAt_id' t).const_sub 1).fun_mul (d1 (sFt 0) (by decide) t)).fun_sub ((d1 (sF 0) (by decide) t).const_mul 3))).congr_deriv (by rw [f2,←eFt,←eFtt]; /-> ⊢ -2 * zz t * ((1 - t) * ev (cFt 0) t (-1) - 3 * ev (cF 0) t (-1)) + zz t ^ 2 * (-1 * ev (cFt 0) t (-1) + (1 - t) * ev (cFtt 0) t (-1) - 3 * ev (cFt 0) t (-1)) = zz t * (6 * ev (cF 0) t (-1) - 6 * zz t * ev (cFt 0) t (-1) + zz t * (1 - t) * ev (cFtt 0) t (-1)) -/ linear_combination -2*ev (cFt 0) t (-1)*zmul t)
lemma db0 (t) : HasDerivAt b0 (b1 t) t := (z2 t).fun_mul (d1 (sB 0) (by decide) t)
lemma rfacts (h : Ce.Facts) {r : ℝ} (p : 0<r) (l : r<RR) : cell r<330 ∧ 0<f0 (r/RR) ∧ gam (cell r)*r^2≤f0 (r/RR) ∧ 0≤b0 (r/RR)-2*kap*(f1 (r/RR)/RR) ∧
 0≤(b0 (r/RR)+r*(b1 (r/RR)/RR)-kap*r*(f2 (r/RR)/RR/RR))/2-r*b0 (r/RR)^2/(4*kap*f0 (r/RR))-f0 (r/RR)*((EU+epsH/kH (cell r))*r+(1+2*pe (cell r)+pe (330+cell r)))+HH (cell r)*r^2 := by
  have R := Rpos; have K := kp
  --> R : 0 < RR;  K : 0 < kap
  have r0 : cell r*(RR/330)<r := ixlo 330 dpos p
  have hn : cell r<330 := by exact_mod_cast (by nlinarith : (cell r:ℝ)<330)
  have r1 : r≤(cell r+1)*(RR/330) := ixhi dpos hn
  generalize cell r=n at *
  --> n : ℕ;  r0 : ↑n * (RR / 330) < r;  hn : n < 330;  r1 : r ≤ (↑n + 1) * (RR / 330)
  --> ⊢ n < 330 ∧ 0 < f0 (r / RR) ∧ gam n * r ^ 2 ≤ f0 (r / RR) ∧ … ∧ 0 ≤ … - f0 (r / RR) * ((EU + epsH / kH n) * r + (1 + 2 * pe n + pe (330 + n))) + HH n * r ^ 2
  have A : r/RR ∈ Set.Icc (rg n) (rg (n+1)) := by
    rw [Set.mem_Icc,le_div_iff₀ R,div_le_iff₀ R]; unfold rg; push_cast; /-> ⊢ ↑n / 330 * RR ≤ r ∧ r ≤ (↑n + 1) / 330 * RR -/ constructor <;> linarith
  have B : (-1:ℝ) ∈ Set.Icc (yg 0) (yg (0+1)) := by norm_num [yg]
  have a := box (RA n) (RA n) 0 A B (by simp) (h.1 n hn)
  --> a : 0 * ev (RA n) (r / RR) (-1) < ev (RA n) (r / RR) (-1)
  have b := (h.2.1 n hn).imp_right (box (RB n) (RB n) 0 A B (by simp))
  --> b : gam n = 0 ∨ 0 * ev (RB n) (r / RR) (-1) < ev (RB n) (r / RR) (-1)
  have c := box (RC n) (RC n) 0 A B (by simp) (h.2.2.1 n hn)
  --> c : 0 * ev (RC n) (r / RR) (-1) < ev (RC n) (r / RR) (-1)
  have d := box (RD n) (RD n) 0 A B (by simp) (h.2.2.2.1 n hn)
  --> d : 0 * ev (RD n) (r / RR) (-1) < ev (RD n) (r / RR) (-1)
  simp only [zero_mul,evRA,evRB,evRC,evRD,show cF n=cF 0 from rfl,show cFt n=cFt 0 from rfl,show cFtt n=cFtt 0 from rfl,show cB n=cB 0 from rfl,show cBt n=cBt 0 from rfl] at a b c d
  --> a : 0 < ev (cF 0) (r / RR) (-1)
  --> b : gam n = 0 ∨ 0 < (1 - r / RR) * (1 - r / RR) * (1 - r / RR) * ev (cF 0) (r / RR) (-1) - gam n * RR * RR * (r / RR) * (r / RR)
  --> c : 0 < ev (cB 0) (r / RR) (-1) - 2 * kap / RR * ((1 - r / RR) * ev (cFt 0) (r / RR) (-1) - 3 * ev (cF 0) (r / RR) (-1))
  have z : 0<1-r/RR := sub_pos.2 ((div_lt_one R).2 l)
  simp only [f0,f1,f2,b0,b1,zz,max_eq_left z.le]
  have e := div_mul_cancel₀ r R.ne'
  --> e : r / RR * RR = r  ⊢ (long)
  generalize r/RR=t at *; subst e
  --> t : ℝ;  A : t ∈ Set.Icc (rg n) (rg (n + 1));  a : 0 < ev (cF 0) t (-1)
  --> b : gam n = 0 ∨ 0 < (1 - t) * (1 - t) * (1 - t) * ev (cF 0) t (-1) - gam n * RR * RR * t * t
  --> c : 0 < ev (cB 0) t (-1) - 2 * kap / RR * ((1 - t) * ev (cFt 0) t (-1) - 3 * ev (cF 0) t (-1))
  --> z : 0 < 1 - t;  p : 0 < t * RR;  l : t * RR < RR;  r0 : ↑n * (RR / 330) < t * RR
  --> r1 : t * RR ≤ (↑n + 1) * (RR / 330)  ⊢ (long)
  refine ⟨hn,by positivity,?_,by linear_combination (1-t)^2*c.le,(div_pos d a).le.trans_eq (by field_simp; ring)⟩
  --> ⊢ gam n * (t * RR) ^ 2 ≤ (1 - t) ^ 2 * ((1 - t) * ev (cF 0) t (-1))
  rcases b with b|b
  --> b : gam n = 0
  · rw [b,zero_mul]; /-> ⊢ 0 ≤ (1 - t) ^ 2 * ((1 - t) * ev (cF 0) t (-1)) -/ positivity
  --> b : 0 < (1 - t) * (1 - t) * (1 - t) * ev (cF 0) t (-1) - gam n * RR * RR * t * t
  · linear_combination b.le
def dl (a r : ℝ) := √(a/π)^3*exp (-a*r^2)
lemma dl0 (a r) : 0≤dl a r := by unfold dl; positivity
lemma zv {r} (h : RR≤r) : zz (r/RR)=0 := max_eq_right (sub_nonpos.2 ((one_le_div Rpos).2 h))
lemma near (h : Ce.Facts) {e : ℝ} (p : 0<e) : ∀ᶠ a in atTop, ∀ r>0, dl a r-e≤dl a r*f0 (r/RR) := by
  have : 1<f0 (0/RR) := by simpa [f0,zz,ev,cF,Finset.sum_range_succ] using h.2.2.2.2.1.1
  obtain ⟨d,d0,k⟩ := Metric.eventually_nhds_iff.1 (((df0 _).comp 0 ((hasDerivAt_id' 0).div_const RR)).continuousAt.tendsto.eventually_const_lt this)
  --> d : ℝ;  d0 : d > 0;  k : ∀ ⦃y : ℝ⦄, dist y 0 < d → 1 < (f0 ∘ fun x => x / RR) y
  have T := (tendsto_rpow_mul_exp_neg_mul_atTop_nhds_zero 3 (d^2) (by positivity)).eventually_lt_const p
  --> T : ∀ᶠ (a : ℝ) in atTop, a ^ 3 * rexp (-d ^ 2 * a) < e
  filter_upwards [T,eventually_ge_atTop 1] with a T a1 r r0
  --> a : ℝ;  T : a ^ 3 * rexp (-d ^ 2 * a) < e;  a1 : 1 ≤ a;  r : ℝ;  r0 : r > 0
  rcases lt_or_ge r d with l|l
  --> l : r < d
  · have : 1<f0 (r/RR) := k (y:=r) (by simpa [abs_of_pos r0]); nlinarith [dl0 a r]
  --> l : d ≤ r
  have f : 0≤f0 (r/RR) := by
    rcases lt_or_ge r RR with l|l
    --> l : r < RR
    exacts [(rfacts h r0 l).2.1.le,by simp [f0,zv l]]
  have s : √(a/π)≤a := sqrt_le_iff.2 ⟨by linarith,(div_le_self (by linarith) (by linarith [two_le_pi])).trans (by nlinarith)⟩
  have : dl a r≤a^3*exp (-d^2*a) := mul_le_mul (by gcongr) (exp_le_exp.2 (by nlinarith [pow_le_pow_left₀ d0.le l 2])) (by positivity) (by positivity)
  rw [rpow_ofNat] at T; linarith [mul_nonneg (dl0 a r) f]
lemma bdd {f : ℝ → ℝ} (c : Continuous f) (z : ∀ r, RR≤r → f r=0) : ∃ C, ∀ r, 0≤r → |f r|≤C := by
  obtain ⟨C,k⟩ := (isCompact_Icc (a:=0) (b:=RR)).exists_bound_of_continuousOn c.continuousOn
  --> C : ℝ;  k : ∀ x ∈ Set.Icc 0 RR, ‖f x‖ ≤ C
  exact ⟨|C|,fun r p => (le_total r RR).elim (fun l => (k r ⟨p,l⟩).trans (le_abs_self _)) fun l => by simp [z r l]⟩
lemma qex {a : ℝ} (p : 0<a) : ∃ q q1 q2 : ℝ → ℝ, (∀ r, HasDerivAt q (q1 r) r) ∧ (∀ r, HasDerivAt q1 (q2 r) r) ∧ Continuous q2 ∧ ∀ r>0, 0≤q r ∧ q r*r≤1 ∧ 0≤q r+r*q1 r ∧ q2 r= -4*π*dl a r-2*q1 r/r := by
  have D (n r) : HasDerivAt (fun r => boys n (a*r^2)) (-2*a*r*boys (n+1) (a*r^2)) r := ((Mesh.hasDerivAt_boys n _).comp r ((hasDerivAt_pow 2 r).const_mul a)).congr_deriv (by norm_num; /-> n : ℕ;  r : ℝ  ⊢ boys (n + 1) (a * r ^ 2) * (a * (2 * r)) = 2 * a * r * boys (n + 1) (a * r ^ 2) -/ ring)
  have C (n) : Continuous (boys n) := continuous_iff_continuousAt.2 fun r => (Mesh.hasDerivAt_boys n r).continuousAt
  refine ⟨_,_,_,fun r => (D 0 r).const_mul (2*√(a/π)),fun r => (((hasDerivAt_id' r).const_mul (-2*a)).fun_mul (D 1 r)).const_mul (2*√(a/π)),by have := C 1; have := C (1+1); fun_prop,fun r r0 => ?_⟩
  --> r : ℝ;  r0 : r > 0
  --> ⊢ 0 ≤ 2 * √(a / π) * boys 0 (a * r ^ 2) ∧ 2 * √(a / π) * boys 0 (a * r ^ 2) * r ≤ 1 ∧ 0 ≤ 2 * √(a / π) * boys 0 (a * r ^ 2) + r * (2 * √(a / π) * (-2 * a * r * boys (0 + 1) (a * r ^ 2))) ∧ 2 * √(a / π) * (-2 * a * 1 * boys 1 (a * r ^ 2) + -2 * a * r * (-2 * a * r * boys (1 + 1) (a * r ^ 2))) = -4 * π * dl a r - 2 * (2 * √(a / π) * (-2 * a * r * boys (0 + 1) (a * r ^ 2))) / r
  have e : 2*√(a/π)*boys 0 (a*r^2)=softCoulomb √a r := by rw [softCoulomb_eq_boys,sq_sqrt p.le,sqrt_div p.le]; /-> ⊢ 2 * (√a / √π) * boys 0 (a * r ^ 2) = 2 * √a / √π * boys 0 (a * r ^ 2) -/ ring
  have u := boys_succ 0 (a*r^2); have v := boys_succ 1 (a*r^2)
  --> u : (2 * ↑0 + 1) * boys 0 (a * r ^ 2) = 2 * (a * r ^ 2) * boys (0 + 1) (a * r ^ 2) + rexp (-(a * r ^ 2))
  --> v : (2 * ↑1 + 1) * boys 1 (a * r ^ 2) = 2 * (a * r ^ 2) * boys (1 + 1) (a * r ^ 2) + rexp (-(a * r ^ 2))
  norm_num at u v
  --> u : boys 0 (a * r ^ 2) = 2 * (a * r ^ 2) * boys 1 (a * r ^ 2) + rexp (-(a * r ^ 2))
  --> v : 3 * boys 1 (a * r ^ 2) = 2 * (a * r ^ 2) * boys 2 (a * r ^ 2) + rexp (-(a * r ^ 2))
  refine ⟨e ▸ softCoulomb_nonneg (sqrt_nonneg _) _,e ▸ (le_div_iff₀ r0).1 (softCoulomb_le _ r0),?_,?_⟩
  --> ⊢ 0 ≤ 2 * √(a / π) * boys 0 (a * r ^ 2) + r * (2 * √(a / π) * (-2 * a * r * boys (0 + 1) (a * r ^ 2)))
  · exact (by positivity : 0≤2*√(a/π)*exp (-(a*r^2))).trans_eq (by rw [u]; /-> ⊢ 2 * √(a / π) * rexp (-(a * r ^ 2)) = 2 * √(a / π) * (2 * (a * r ^ 2) * boys 1 (a * r ^ 2) + rexp (-(a * r ^ 2))) + … -/ ring)
  --> ⊢ 2 * √(a / π) * (-2 * a * 1 * boys 1 (a * r ^ 2) + -2 * a * r * (-2 * a * r * boys (1 + 1) (a * r ^ 2))) = -4 * π * dl a r - 2 * (2 * √(a / π) * (-2 * a * r * boys (0 + 1) (a * r ^ 2))) / r
  · rw [dl,pow_succ _ 2,sq_sqrt (by positivity),neg_mul a,eq_sub_of_add_eq' v.symm]; field_simp; /-> ⊢ 2 ^ 2 * (-boys 1 (a * r ^ 2) + 2 * a * r ^ 2 * boys (1 + 1) (a * r ^ 2)) = -(4 * (boys 1 (a * r ^ 2) * 3 - 2 * a * r ^ 2 * boys (1 + 1) (a * r ^ 2))) - -(2 ^ 3 * boys 1 (a * r ^ 2)) -/ ring
lemma radial (h : Ce.Facts) {a e : ℝ} (a0 : 0<a) (N : ∀ r>0, dl a r-e≤dl a r*f0 (r/RR)) : ∃ F F' G G', Good F F' ∧ Good G G' ∧ (∃ C, ∀ r, 0≤r → |F r|≤C) ∧ ∀ r>0, ∀ i<331, ∀ j<331, ∀ u p Q : ℝ, (cell r<330 → kap*p^2+Wt (cell r) i j r*u^2≤Q) →
 (2*π*kap*(dl a r-e)-tau (cell r) i j)*u^2≤F r*Q+kap*F' r*u*p+(G' r+2*G r/r)*u^2+2*G r*u*p := by
  obtain ⟨q,q1,q2,d,d',c2,k⟩ := qex a0
  --> q q1 q2 : ℝ → ℝ;  d : ∀ (r : ℝ), HasDerivAt q (q1 r) r;  d' : ∀ (r : ℝ), HasDerivAt q1 (q2 r) r
  --> c2 : Continuous q2
  --> k : ∀ r > 0, 0 ≤ q r ∧ q r * r ≤ 1 ∧ 0 ≤ q r + r * q1 r ∧ q2 r = -4 * π * dl a r - 2 * q1 r / r
  have S {f g : ℝ → ℝ} (h : ∀ t, HasDerivAt f (g t) t) (r) : HasDerivAt (fun r => f (r/RR)) (g (r/RR)/RR) r := ((h _).comp r ((hasDerivAt_id' r).div_const RR)).congr_deriv (by ring)
  have c0 : Continuous q := continuous_iff_continuousAt.2 fun r => (d r).continuousAt
  have c1 : Continuous q1 := continuous_iff_continuousAt.2 fun r => (d' r).continuousAt
  have DF (r) := (d r).fun_mul (S df0 r)
  --> DF : ∀ (r : ℝ), HasDerivAt (fun i => q i * f0 (i / RR)) (q1 r * f0 (r / RR) + q r * (f1 (r / RR) / RR)) r
  have DG (r) := (((d r).fun_mul (S db0 r)).fun_sub ((((d' r).fun_mul (S df0 r)).fun_add ((d r).fun_mul ((S df1 r).div_const RR))).const_mul kap)).div_const 2
  --> DG : ∀ (r : ℝ), HasDerivAt (fun x => (q x * b0 (x / RR) - kap * (q1 x * f0 (x / RR) + q x * (f1 (x / RR) / RR))) / 2) ((q1 r * b0 (r / RR) + q r * (b1 (r / RR) / RR) - kap * (q2 r * f0 (r / RR) + q1 r * (f1 (r / RR) / RR) + (q1 r * (f1 (r / RR) / RR) + q r * (f2 (r / RR) / RR / RR)))) / 2) r
  have mk {f g : ℝ → ℝ} (h : ∀ t, HasDerivAt f (g t) t) (c : Continuous g) (z : ∀ r, RR≤r → g r=0) : Good f g := ⟨fun r _ => h r,bdd c z⟩
  refine ⟨_,_,_,_,mk DF ?_ ?_,mk DG ?_ ?_,bdd ?_ ?_,fun r r0 i hi j hj u p Q hQ => ?_⟩
  --> ⊢ Continuous fun t => q1 t * f0 (t / RR) + q t * (f1 (t / RR) / RR)
  iterate 3
    · simp only [f0,f1,f2,b0,b1,zz,ev]; fun_prop
    · intro r l; simp [f0,f1,f2,b0,b1,zv l]
  --> r : ℝ;  r0 : r > 0;  i : ℕ;  hi : i < 331;  j : ℕ;  hj : j < 331;  u p Q : ℝ
  --> hQ : cell r < 330 → kap * p ^ 2 + Wt (cell r) i j r * u ^ 2 ≤ Q  ⊢ (long)
  have K := kp
  --> K : 0 < kap  ⊢ (long)
  grw [N r r0]
  have t0 : 0≤tau (cell r) i j := le_max_left _ _
  rcases le_or_gt RR r with l|l
  --> l : RR ≤ r  ⊢ (long)
  · simp [f0,f1,f2,b0,b1,zv l]; /-> ⊢ 0 ≤ tau (cell r) i j * u ^ 2 -/ positivity
  --> l : r < RR  ⊢ (long)
  obtain ⟨hn,f,g,b,m⟩ := rfacts h r0 l
  --> hn : cell r < 330;  f : 0 < f0 (r / RR);  g : gam (cell r) * r ^ 2 ≤ f0 (r / RR)
  --> b : 0 ≤ b0 (r / RR) - 2 * kap * (f1 (r / RR) / RR)
  --> m : 0 ≤ (b0 (r / RR) + r * (b1 (r / RR) / RR) - kap * r * (f2 (r / RR) / RR / RR)) / 2 - r * b0 (r / RR) ^ 2 / (4 * kap * f0 (r / RR)) - f0 (r / RR) * ((EU + epsH / kH (cell r)) * r + (1 + 2 * pe (cell r) + pe (330 + cell r))) + HH (cell r) * r ^ 2
  --> ⊢ (long)
  obtain ⟨k0,k1,k2,k3⟩ := k r r0
  --> k0 : 0 ≤ q r;  k1 : q r * r ≤ 1;  k2 : 0 ≤ q r + r * q1 r;  k3 : q2 r = -4 * π * dl a r - 2 * q1 r / r
  --> ⊢ (long)
  have w := (h.2.2.2.2.2.2.2.2.1 _ hn).2
  --> w : ∀ m < 331, 0 ≤ ww (cell r) m  ⊢ (long)
  have wi := w i hi; have wj := w j hj
  --> wi : 0 ≤ ww (cell r) i;  wj : 0 ≤ ww (cell r) j  ⊢ (long)
  have t1 : 0≤tau (cell r) i j-(HH (cell r)-gam (cell r)*(ww (cell r) i+ww (cell r) j)) := sub_nonneg.2 (le_max_right _ _)
  grw [←hQ hn]
  rw [k3,Wt,←sub_nonneg]
  have A := add_nonneg (add_nonneg (add_nonneg (mul_nonneg (div_nonneg k0 r0.le) (add_nonneg m (mul_nonneg (sub_nonneg.2 g) (add_nonneg wi wj)))) (mul_nonneg (mul_nonneg k0 r0.le) t1)) (mul_nonneg (sub_nonneg.2 k1) t0)) (div_nonneg (mul_nonneg k2 b) (by positivity : 0≤2*r))
  refine (add_nonneg (mul_nonneg A (sq_nonneg u)) (by positivity : 0≤q r*(2*kap*f0 (r/RR)*p+b0 (r/RR)*u)^2/(4*kap*f0 (r/RR)))).trans_eq ?_
  have := Rpos
  --> this : 0 < RR  ⊢ (long)
  field_simp; ring
end W
end
end

-- Module Fi
section
noncomputable section
namespace W
open QM Numerics Filter Topology Real
variable {ψ : X → ℝ} {x : X}
lemma n14 : (1:Fin 5)≠4 := by decide
lemma ien (E) (t : Trial ψ) : Integrable (en E ψ) ∧ ∫ x, en E ψ x=particles.energy ψ-E*∫ x, ψ x^2 := by
  have := reg.weight
  --> this : Weight particles.potential
  unfold en
  --> ⊢ Integrable (fun x => kinetic particles.mass ψ x + particles.potential x * ψ x ^ 2 - E * ψ x ^ 2) volume ∧ ∫ (x : X), kinetic particles.mass ψ x + particles.potential x * ψ x ^ 2 - E * ψ x ^ 2 = …
  exact ⟨by fun_prop,by rw [integral_sub (by fun_prop) (by fun_prop),integral_const_mul]; /-> ⊢ (∫ (a : X), kinetic particles.mass ψ a + particles.potential a * ψ a ^ 2) - E * ∫ (a : X), ψ a ^ 2 = … -/ rfl⟩
lemma enm {F F'} (g : Good F F') (t : Test ψ) (o : Off x) (E) : en E (fun x => F (ds 1 4 x)*ψ x) x=F (ds 1 4 x)^2*en E ψ x+kap*(2*F (ds 1 4 x)*F' (ds 1 4 x))*ψ x*pr ψ x+kap*F' (ds 1 4 x)^2*ψ x^2*inner ℝ (uv 1 4 x) (uv 1 4 x) := by
  have u (i k) : inner ℝ (uv 1 4 x) ((unitOf i k : X) 1-(unitOf i k : X) 4)=![0,1,0,0,-1] i*uv 1 4 x k := by fin_cases i <;> simp [unitOf,unit,EuclideanSpace.inner_single_right]
  simp only [en,kinetic_eq,gradSqOf,pd_mul ((g.nice n14).d x o) (t.differentiable x),g.pd n14 o,pds o n14,u]
  --> ⊢ ∑ x_1, (∑ x_2, (F' (ds 1 4 x) * (![0, 1, 0, 0, -1] x_1 * (uv 1 4 x).ofLp x_2) * ψ x + F (ds 1 4 x) * pd (unitOf x_1 x_2) ψ x) ^ 2) / (2 * particles.mass x_1) + particles.potential x * (F (ds 1 4 x) * ψ x) ^ 2 - E * (F (ds 1 4 x) * ψ x) ^ 2 = F (ds 1 4 x) ^ 2 * (∑ i, (∑ k, pd (unitOf i k) ψ x ^ 2) / (2 * particles.mass i) + particles.potential x * ψ x ^ 2 - E * ψ x ^ 2) + … + …
  generalize particles.potential x=V
  --> V : ℝ
  --> ⊢ … + V * (F (ds 1 4 x) * ψ x) ^ 2 - E * (F (ds 1 4 x) * ψ x) ^ 2 = F (ds 1 4 x) ^ 2 * (… + V * ψ x ^ 2 - E * ψ x ^ 2) + … + …
  simp only [pr,PiLp.inner_apply]
  --> ⊢ … = … + … * ∑ i, inner ℝ ((gr cr ψ x).ofLp i) ((uv 1 4 x).ofLp i) + kap * F' (ds 1 4 x) ^ 2 * ψ x ^ 2 * ∑ i, inner ℝ ((uv 1 4 x).ofLp i) ((uv 1 4 x).ofLp i)
  simp [gr,cr,kap,sig,particles,moving,Fin.sum_univ_five,Fin.sum_univ_three]; ring
lemma stat {F F'} (g : Good F F') (b : ∃ C, ∀ r, 0≤r → |F r|≤C) {e : ℝ} (e0 : 0<e) : ∃ M, ∀ ψ, Test ψ → ∃ φ, Trial φ ∧ ∀ x, Off x → ∀ E, F (ds 1 4 x)*en E ψ x+kap*F' (ds 1 4 x)*ψ x*pr ψ x≤M*en E ψ x-en E φ x+kap*e*ψ x^2 := by
  obtain ⟨C,c⟩ := b; obtain ⟨D,d⟩ := g.2
  --> C : ℝ;  c : ∀ (r : ℝ), 0 ≤ r → |F r| ≤ C;  D : ℝ;  d : ∀ (r : ℝ), 0 ≤ r → |F' r| ≤ D
  let M := C+1+D^2/e
  have q (r) (p : 0≤r) : D^2/e<M-F r := by linarith [(abs_le.1 (c r p)).2]
  have P (r) (p : 0≤r) : 0<M-F r := lt_of_le_of_lt (by positivity) (q r p)
  have B (r) (p : 0≤r) : (-F' r/(2*√(M-F r)))^2≤e := by
    have := P r p
    --> this : 0 < M - F r
    rw [div_pow,mul_pow,sq_sqrt this.le,div_le_iff₀ (by positivity),neg_sq,←sq_abs]; grw [d r p]
    --> ⊢ D ^ 2 ≤ e * (2 ^ 2 * (M - F r))
    nlinarith [(div_lt_iff₀ e0).1 (q r p)]
  have G : Good (fun r => √(M-F r)) fun r => -F' r/(2*√(M-F r)) := ⟨fun r p => ((g.1 r p).const_sub M).sqrt (P r p).ne',√e,fun r p => abs_le_sqrt (B r p)⟩
  refine ⟨M,fun ψ t => ⟨_,t.trial.tempered_mul (G.temp 1 4),fun x o E => ?_⟩⟩
  --> ψ : X → ℝ;  t : Test ψ;  x : X;  o : Off x;  E : ℝ
  --> ⊢ … ≤ M * en E ψ x - en E (fun x => √(M - F (ds 1 4 x)) * ψ x) x + kap * e * ψ x ^ 2
  have r := (o.pos n14).le; have := P _ r; have := kp
  --> r : 0 ≤ ds 1 4 x;  this✝ : 0 < M - F (ds 1 4 x);  this : 0 < kap
  rw [enm G t o,uvv o n14,sq_sqrt (P _ r).le,mul_div_cancel₀ _ (by positivity)]
  --> ⊢ … ≤ M * en E ψ x - ((M - F (ds 1 4 x)) * en E ψ x + kap * -F' (ds 1 4 x) * ψ x * pr ψ x + kap * (-F' (ds 1 4 x) / (2 * √(M - F (ds 1 4 x)))) ^ 2 * ψ x ^ 2 * 1) + kap * e * ψ x ^ 2
  linear_combination kap*ψ x^2*B _ r
def TT (i j k : Fin 5) (x : X) := tau (cell (ds i 1 x)) (cell (ds j 1 x)) (cell (ds k 1 x))
lemma cl (r) : cell r<331 := Nat.lt_succ_of_le (ixle _ _ _)
lemma Tsum (h : Ce.Facts) (i j k x) : TT i j k x+TT j i k x+TT k j i x≤CC := h.2.2.2.2.2.2.2.2.2.1 _ (cl _) _ (cl _) _ (cl _)
lemma Tslow (h : Ce.Facts) (i j k) : Slow (TT i j k) := by
  have p (i j k x) : 0≤TT i j k x := le_max_left _ _
  have m (i) : Measurable fun x => cell (ds i 1 x) := (measurable_of_countable fun n : ℕ => min (n-1) 330).comp (Measurable.nat_ceil (by unfold ds; /-> ⊢ Measurable fun x => ‖x i - x 1‖ / (RR / 330) -/ fun_prop))
  refine .of_bounded ((measurable_of_countable fun n : ℕ×ℕ×ℕ => tau n.1 n.2.1 n.2.2).comp ((m i).prodMk ((m j).prodMk (m k)))) CC fun x => ?_
  --> x : X  ⊢ |TT i j k x| ≤ CC
  rw [abs_of_nonneg (p ..)]; /-> ⊢ TT i j k x ≤ CC -/ linarith [Tsum h i j k x,p j i k x,p k j i x]
lemma key (h : Ce.Facts) (u : Up.Facts) {a e : ℝ} (a0 : 0<a) (e0 : 0<e) (N : ∀ r>0, dl a r-e≤dl a r*f0 (r/RR)) : ∃ M, ∀ ψ, particles.IsState ψ → 2*π*kap*mean (fun x => dl a (ds 1 4 x)) ψ ≤ mean (TT 4 2 3) ψ+(2*π+1)*kap*e+M*(particles.energy ψ-particles.groundEnergy) := by
  obtain ⟨F,F',G,G',f,g,b,k⟩ := radial h a0 N
  --> F F' G G' : ℝ → ℝ;  f : Good F F';  g : Good G G';  b : ∃ C, ∀ (r : ℝ), 0 ≤ r → |F r| ≤ C
  --> k : ∀ r > 0, ∀ i < 331, ∀ j < 331, ∀ (u p Q : ℝ), (cell r < 330 → kap * p ^ 2 + Wt (cell r) i j r * u ^ 2 ≤ Q) → (2 * π * kap * (dl a r - e) - tau (cell r) i j) * u ^ 2 ≤ F r * Q + kap * F' r * u * p + (G' r + 2 * G r / r) * u ^ 2 + 2 * G r * u * p
  obtain ⟨M,m⟩ := stat f b e0
  --> M : ℝ
  --> m : ∀ (ψ : X → ℝ), Test ψ → ∃ φ, Trial φ ∧ ∀ (x : X), Off x → ∀ (E : ℝ), F (ds 1 4 x) * en E ψ x + kap * F' (ds 1 4 x) * ψ x * pr ψ x ≤ M * en E ψ x - en E φ x + kap * e * ψ x ^ 2
  refine ⟨M,fun ψ s => ?_⟩
  --> ψ : (Fin 5 → Space) → ℝ;  s : particles.IsState ψ
  have t : Test ψ := ⟨s.1,s.2.1⟩
  obtain ⟨φ,p,m⟩ := m ψ t
  --> φ : X → ℝ;  p : Trial φ
  --> m : ∀ (x : X), Off x → ∀ (E : ℝ), F (ds 1 4 x) * en E ψ x + kap * F' (ds 1 4 x) * ψ x * pr ψ x ≤ M * en E ψ x - en E φ x + kap * e * ψ x ^ 2
  obtain ⟨J,⟨A,d,ta⟩,j⟩ := rest h t
  --> J : X → ℝ
  --> j : ∀ (x : X), Off x → cell (ds 1 4 x) < 330 → kap * pr ψ x ^ 2 + Wt (cell (ds 1 4 x)) (cell (ds 2 1 x)) (cell (ds 3 1 x)) (ds 1 4 x) * ψ x ^ 2 ≤ J x + en EU ψ x
  --> A : X → X;  d : Dv A J;  ta : Tan 1 4 A
  obtain ⟨L,⟨l,l0⟩,le⟩ : ∃ L, Null L ∧ ∀ x, Off x → 2*π*kap*(dl a (ds 1 4 x)*ψ x^2)≤TT 4 2 3 x*ψ x^2+(2*π+1)*kap*e*ψ x^2+M*en particles.groundEnergy ψ x-en particles.groundEnergy φ x+L x := by
    refine ⟨_,(d _ (f.nice n14)).add (Fl.base cr t n14 _ (g.nice n14)),fun x o => ?_⟩
    --> x : X;  o : Off x
    --> ⊢ … ≤ … + (F (ds 1 4 x) * J x + pd (A x) (fun x => F (ds 1 4 x)) x + (G (ds 1 4 x) * (fun x => (fun x => 2 * (cr 1 - cr 4) / ds 1 4 x) x * ψ x ^ 2 + 2 * ψ x * inner ℝ (gr cr ψ x) (uv 1 4 x)) x + pd ((fun x => dir cr (ψ x ^ 2 • uv 1 4 x)) x) (fun x => G (ds 1 4 x)) x))
    have k := k _ (o.pos n14) _ (cl (ds 2 1 x)) _ (cl (ds 3 1 x)) (ψ x) (pr ψ x) (J x+en particles.groundEnergy ψ x) fun l => (j x o l).trans (by unfold en; /-> l : cell (ds 1 4 x) < 330  ⊢ J x + (kinetic particles.mass ψ x + particles.potential x * ψ x ^ 2 - EU * ψ x ^ 2) ≤ J x + (kinetic particles.mass ψ x + particles.potential x * ψ x ^ 2 - particles.groundEnergy * ψ x ^ 2) -/ linear_combination ψ x^2*(upper u).le)
    --> k : (2 * π * kap * (dl a (ds 1 4 x) - e) - tau (cell (ds 1 4 x)) (cell (ds 2 1 x)) (cell (ds 3 1 x))) * ψ x ^ 2 ≤ F (ds 1 4 x) * (J x + en particles.groundEnergy ψ x) + kap * F' (ds 1 4 x) * ψ x * pr ψ x + (G' (ds 1 4 x) + 2 * G (ds 1 4 x) / ds 1 4 x) * ψ x ^ 2 + 2 * G (ds 1 4 x) * ψ x * pr ψ x
    have c : cr 1-cr 4=1 := by simp [cr]; /-> ⊢ (1 - sig) / 2 - (-sig + -1) / 2 = 1 -/ ring
    simp only [f.pd n14 o,g.pd n14 o,ta x o,pdd o n14,real_inner_smul_right,uvv o n14,c]
    --> ⊢ … ≤ … + (F (ds 1 4 x) * J x + F' (ds 1 4 x) * 0 + (G (ds 1 4 x) * (2 * 1 / ds 1 4 x * ψ x ^ 2 + …) + G' (ds 1 4 x) * (1 * (ψ x ^ 2 * 1))))
    rw [←pr,TT,dsc 4 1]; /-> ⊢ … ≤ tau (cell (ds 1 4 x)) (cell (ds 2 1 x)) (cell (ds 3 1 x)) * ψ x ^ 2 + (2 * π + 1) * kap * e * ψ x ^ 2 + M * en particles.groundEnergy ψ x - en particles.groundEnergy φ x + (… + (G (ds 1 4 x) * (2 * 1 / ds 1 4 x * ψ x ^ 2 + 2 * ψ x * pr ψ x) + G' (ds 1 4 x) * (1 * (ψ x ^ 2 * 1)))) -/ linear_combination k+m x o particles.groundEnergy
  obtain ⟨i1,e1⟩ := ien particles.groundEnergy t.trial
  --> i1 : Integrable (en particles.groundEnergy ψ) volume
  --> e1 : ∫ (x : X), en particles.groundEnergy ψ x = particles.energy ψ - particles.groundEnergy * ∫ (x : X), ψ x ^ 2
  obtain ⟨i2,e2⟩ := ien particles.groundEnergy p
  --> i2 : Integrable (en particles.groundEnergy φ) volume
  --> e2 : ∫ (x : X), en particles.groundEnergy φ x = particles.energy φ - particles.groundEnergy * ∫ (x : X), φ x ^ 2
  have := Tslow h 4 2 3
  --> this : Slow (TT 4 2 3)
  have I := integral_mono_of_nonneg (aeo fun x _ => by have := kp; have := dl0 a (ds 1 4 x); simp only [Pi.zero_apply]; positivity) (by fun_prop) (aeo le)
  --> I : ∫ (a_1 : X), 2 * π * kap * (dl a (ds 1 4 a_1) * ψ a_1 ^ 2) ≤ ∫ (a : X), TT 4 2 3 a * ψ a ^ 2 + (2 * π + 1) * kap * e * ψ a ^ 2 + M * en particles.groundEnergy ψ a - en particles.groundEnergy φ a + L a
  simp (disch := fun_prop) only [integral_add,integral_sub,integral_const_mul] at I
  --> I : 2 * π * kap * ∫ (a_1 : X), dl a (ds 1 4 a_1) * ψ a_1 ^ 2 ≤ ((((∫ (a : X), TT 4 2 3 a * ψ a ^ 2) + (2 * π + 1) * kap * e * ∫ (a : X), ψ a ^ 2) + M * ∫ (a : X), en particles.groundEnergy ψ a) - ∫ (a : X), en particles.groundEnergy φ a) + ∫ (a : X), L a
  rw [e1,e2,l0,s.2.2.2] at I
  --> I : … ≤ (∫ (a : X), TT 4 2 3 a * ψ a ^ 2) + (2 * π + 1) * kap * e * 1 + M * (particles.energy ψ - particles.groundEnergy * 1) - (particles.energy φ - particles.groundEnergy * ∫ (x : X), φ x ^ 2) + 0
  unfold mean; /-> ⊢ 2 * π * kap * ∫ (x : Fin 5 → Space), (fun x => dl a (ds 1 4 x)) x * ψ x ^ 2 ≤ (∫ (x : Fin 5 → Space), TT 4 2 3 x * ψ x ^ 2) + (2 * π + 1) * kap * e + … -/ linarith [reg.atLeast.admits reg.weight (adm p)]
lemma perm (s : particles.IsState ψ) (j : Fin 5) (e : j=2 ∨ j=3) : particles.IsState (fun x => ψ (x ∘ Equiv.swap j 4)) ∧ particles.energy (fun x => ψ (x ∘ Equiv.swap j 4))=particles.energy ψ := by
  have m (i) : particles.mass (Equiv.swap j 4 i)=particles.mass i := by rcases e with rfl|rfl <;> fin_cases i <;> rfl
  have v (x : X) : particles.potential (x ∘ Equiv.swap j 4)=particles.potential x := by
    rcases e with rfl|rfl <;> simp [pot,ds,Equiv.swap_apply_def,norm_sub_rev] <;> ring
  generalize Equiv.swap j 4=σ at *
  --> σ : Equiv.Perm (Fin 5);  m : ∀ (i : Fin 5), particles.mass (σ i) = particles.mass i
  --> v : ∀ (x : X), particles.potential (x ∘ ⇑σ) = particles.potential x
  --> ⊢ (particles.IsState fun x => ψ (x ∘ ⇑σ)) ∧ (particles.energy fun x => ψ (x ∘ ⇑σ)) = particles.energy ψ
  refine ⟨⟨s.1.comp (contDiff_pi.2 fun i => contDiff_apply ℝ _ (σ i)),s.2.1.comp_homeomorph ⟨⟨fun x : X => x ∘ σ,fun x => x ∘ σ.symm,fun x => by ext; simp,fun x => by ext; simp⟩,continuous_pi fun i => continuous_apply _,continuous_pi fun i => continuous_apply _⟩,allowed _,(integral_relabel σ fun x => ψ x^2).trans s.2.2.2⟩,?_⟩
  --> ⊢ (particles.energy fun x => ψ (x ∘ ⇑σ)) = particles.energy ψ
  refine Eq.trans (integral_congr_ae (aeo fun x _ => ?_)) (integral_relabel σ _)
  --> x : X;  x✝ : Off x
  --> ⊢ (fun x => kinetic particles.mass (fun x => ψ (x ∘ ⇑σ)) x + particles.potential x * (fun x => ψ (x ∘ ⇑σ)) x ^ 2) x = kinetic particles.mass ψ (x ∘ ⇑σ) + particles.potential (x ∘ ⇑σ) * ψ (x ∘ ⇑σ) ^ 2
  simp only [v,kinetic_eq]; rw [←Equiv.sum_comp σ]; /-> ⊢ ∑ i, gradSqOf (σ i) (fun x => ψ (x ∘ ⇑σ)) x / (2 * particles.mass (σ i)) + particles.potential x * ψ (x ∘ ⇑σ) ^ 2 = ∑ i, gradSqOf i ψ (x ∘ ⇑σ) / (2 * particles.mass i) + particles.potential x * ψ (x ∘ ⇑σ) ^ 2 -/ simp only [m,gradSqOf,pd_relabel]
lemma bound (h : Ce.Facts) (u : Up.Facts) {B : ℝ} (b : CC≤6*π*kap*(B-3)) : quantity ∈ Set.Icc 0 B := by
  have K := kp
  --> K : 0 < kap
  have E : ∀ᶠ a in atTop, particles.groundValue (mean fun x => dl a (ds 1 4 x)) ∈ Set.Icc 0 B := by
    filter_upwards [near h one_pos,eventually_gt_atTop 0] with a N a0
    --> a : ℝ;  N : ∀ r > 0, dl a r - 1 ≤ dl a r * f0 (r / RR);  a0 : 0 < a
    obtain ⟨M,k⟩ := key h u a0 one_pos N
    --> M : ℝ
    --> k : ∀ (ψ : (Fin 5 → Space) → ℝ), particles.IsState ψ → 2 * π * kap * mean (fun x => dl a (ds 1 4 x)) ψ ≤ mean (TT 4 2 3) ψ + (2 * π + 1) * kap * 1 + M * (particles.energy ψ - particles.groundEnergy)
    have S (s : Set ℝ) (z : 0∈s) (u : ∀ c∈s, c≤B) : sSup s ∈ Set.Icc 0 B := ⟨le_csSup ⟨B,u⟩ z,csSup_le ⟨0,z⟩ u⟩
    refine S _ ⟨1,one_pos,fun ψ _ _ => integral_nonneg fun x => mul_nonneg (dl0 _ _) (sq_nonneg _)⟩ fun c hc => ?_
    --> c : ℝ
    --> hc : c ∈ {a_1 | ∃ ε > 0, ∀ (ψ : (Fin 5 → Space) → ℝ), particles.IsState ψ → particles.energy ψ ≤ particles.groundEnergy + ε → a_1 ≤ mean (fun x => dl a (ds 1 4 x)) ψ}
    --> ⊢ c ≤ B
    have : ∀ᶠ ψ in nearGround particles, 2*π*kap*(c-3) ≤ mean (TT 4 2 3) ψ := by
      filter_upwards [eventually_nearGround.2 hc,nearGround_state (upper u),((reg.tendsto_energy.sub_const particles.groundEnergy).const_mul M).eventually_lt_const (show _<kap by simpa)] with ψ p s q
      --> ψ : Config 5 → ℝ;  p : c ≤ mean (fun x => dl a (ds 1 4 x)) ψ
      --> s : particles.IsState ψ ∧ particles.energy ψ < EU
      --> q : M * (particles.energy ψ - particles.groundEnergy) < kap
      grw [p]; /-> ⊢ 2 * π * kap * (mean (fun x => dl a (ds 1 4 x)) ψ - 3) ≤ mean (TT 4 2 3) ψ -/ nlinarith [k ψ s.1,two_le_pi]
    obtain ⟨e,e0,p⟩ := eventually_nearGround.1 this
    --> e : ℝ;  e0 : e > 0
    --> p : ∀ (ψ : (Fin 5 → Space) → ℝ), particles.IsState ψ → particles.energy ψ ≤ particles.groundEnergy + e → 2 * π * kap * (c - 3) ≤ mean (TT 4 2 3) ψ
    have := reg.neBot
    --> this : (nearGround particles).NeBot
    obtain ⟨ψ,s,l⟩ := (nearGround_state (lt_add_of_pos_right particles.groundEnergy e0)).exists
    --> ψ : (Fin 5 → Space) → ℝ;  s : particles.IsState ψ
    --> l : particles.energy ψ < particles.groundEnergy + e
    have t : Test ψ := ⟨s.1,s.2.1⟩
    have P (j e) := p _ (perm s j e).1 ((perm s j e).2.trans_le l.le)
    --> P : ∀ (j : Fin 5), j = 2 ∨ j = 3 → 2 * π * kap * (c - 3) ≤ mean (TT 4 2 3) fun x => ψ (x ∘ ⇑(Equiv.swap j 4))
    have p1 := p ψ s l.le
    --> p1 : 2 * π * kap * (c - 3) ≤ mean (TT 4 2 3) ψ
    have p2 := (P 2 (.inl rfl)).trans_eq (integral_relabel (Equiv.swap 2 4) fun x => TT 2 4 3 x*ψ x^2)
    --> p2 : 2 * π * kap * (c - 3) ≤ ∫ (x : Config 5), TT 2 4 3 x * ψ x ^ 2
    have p3 := (P 3 (.inr rfl)).trans_eq (integral_relabel (Equiv.swap 3 4) fun x => TT 3 2 4 x*ψ x^2)
    --> p3 : 2 * π * kap * (c - 3) ≤ ∫ (x : Config 5), TT 3 2 4 x * ψ x ^ 2
    have i0 : Rapid fun x => ψ x^2 := by fun_prop
    have i (a b c) := ((Tslow h a b c).weight.mul_rapid i0).integrable
    --> i : ∀ (a b c : Fin 5), Integrable (fun x => TT a b c x * ψ x ^ 2) volume
    have I := integral_mono (((i 4 2 3).add (i 2 4 3)).add (i 3 2 4)) (i0.integrable.const_mul CC) fun x => by simp only [Pi.add_apply]; /-> x : X  ⊢ TT 4 2 3 x * ψ x ^ 2 + TT 2 4 3 x * ψ x ^ 2 + TT 3 2 4 x * ψ x ^ 2 ≤ CC * ψ x ^ 2 -/ linear_combination ψ x^2*Tsum h 4 2 3 x
    --> I : ∫ (x : X), (((fun x => TT 4 2 3 x * ψ x ^ 2) + fun x => TT 2 4 3 x * ψ x ^ 2) + fun x => TT 3 2 4 x * ψ x ^ 2) x ≤ ∫ (x : X), CC * ψ x ^ 2
    rw [integral_add' ((i ..).add (i ..)) (i ..),integral_add' (i ..) (i ..),integral_const_mul,s.2.2.2] at I
    --> I : ((∫ (a : X), TT 4 2 3 a * ψ a ^ 2) + ∫ (a : X), TT 2 4 3 a * ψ a ^ 2) + ∫ (a : X), TT 3 2 4 a * ψ a ^ 2 ≤ CC * 1
    unfold mean at p1
    --> p1 : 2 * π * kap * (c - 3) ≤ ∫ (x : Fin 5 → Space), TT 4 2 3 x * ψ x ^ 2
    exact le_of_mul_le_mul_left (by linarith) (by positivity : 0<π*kap)
  have U := E.mono fun _ h => h.2
  --> U : ∀ᶠ (x : ℝ) in atTop, particles.groundValue (mean fun x_1 => dl x (ds 1 4 x_1)) ≤ B
  have L := E.mono fun _ h => h.1
  --> L : ∀ᶠ (x : ℝ) in atTop, 0 ≤ particles.groundValue (mean fun x_1 => dl x (ds 1 4 x_1))
  exact ⟨le_limsup_of_frequently_le L.frequently ⟨B,U⟩,limsup_le_of_le (IsBoundedUnder.isCoboundedUnder_le ⟨0,L⟩) U⟩
end W
end
end

-- Module Main
def Main.Facts : Prop :=
  ((Numerics.«CC») ≤ ((((6 : ℝ) * Real.pi) * Numerics.«kap») * (((1039056630 : ℝ)) - (3 : ℝ)))) ∧
  True
theorem Facts.Ce (h : _root_.Facts) : Ce.Facts := …  -- left out, as it's much like another proof
theorem Facts.Up (h : _root_.Facts) : Up.Facts :=
  ⟨h.2.2.2.2.2.2.2.2.2.2.2.2.1, h.2.2.2.2.2.2.2.2.2.2.2.2.2.1, trivial⟩
theorem Facts.Main (h : _root_.Facts) : Main.Facts :=
  ⟨h.2.2.2.2.2.2.2.2.2.2.2.2.2.2.1, trivial⟩
section
theorem main : Facts → Claim (0) ∧ ¬Claim (1039056631) := fun h => by
  --> ⊢ Claim 0 ∧ ¬Claim 1039056631
  have k := W.bound h.Ce h.Up (B:=1039056630) h.Main.1
  --> k : quantity ∈ Set.Icc 0 1039056630
  exact ⟨k.1,fun c => by unfold Claim at c; /-> c : 1039056631 ≤ quantity  ⊢ False -/ linarith [k.2]⟩
end
```
